# The mass of the Skyrmion: bounds proved in Lean

## Problem

I want a rigorous lower bound on the classical energy of the Skyrmion, the soliton of the pion field with which Skyrme modelled the nucleon. I consider only hedgehog fields, U = exp(i f(r) r̂·τ), whose profile f equals π at the centre and vanishes far away. In Skyrme's units of length, their energy is

E[f] = (1/(3π)) ∫₀^∞ (r² f′² + 2 (1 + f′²) sin²f + sin⁴f / r² + 2 m² r² (1 − cos f)) dr,

where the pion's mass is m = 0.5. The energy is in units of the Faddeev–Bogomolny bound, which is therefore E ≥ 1. The bound that I want must hold for every profile, monotonic or not. The known minimum, from my own finite-element calculation, is 1.302081431092.

Please use a calibration, as in Carathéodory's approach to the calculus of variations, which generalises Bogomolny's completion of the square. I want the tightest bound that this approach can give.

## Result

The exact value is 1.302081431092043736705556809508985241921291796110656763127907125613452429210808… The proved lower and upper bounds agree to 11698 decimal places. The bounds differ by 1.5e-11699 of the upper one. The known value quoted above is only approximate. The proof may go beyond the method asked for, which alone could give a much weaker bound.

## The claim in Lean 4

```lean
import Mathlib

open MeasureTheory

/-- The mass of the pion, in Skyrme's units. -/
noncomputable def pionMass : ℝ := 0.5

/-- The energy per unit of radius at `r`, where the profile has the value `f` and the slope `f'`. -/
noncomputable def energyDensity (r f f' : ℝ) : ℝ :=
  (r ^ 2 * f' ^ 2 + 2 * (1 + f' ^ 2) * Real.sin f ^ 2 + Real.sin f ^ 4 / r ^ 2 +
    2 * pionMass ^ 2 * r ^ 2 * (1 - Real.cos f)) / (3 * Real.pi)

/-- Every hedgehog whose profile goes from `π` at the centre to 0 has energy at least `bound`. -/
def Claim (bound : ℝ) : Prop :=
  ∀ f : ℝ → ℝ, ContDiff ℝ (⊤ : ℕ∞) f → HasCompactSupport f → f 0 = Real.pi →
    bound ≤ ∫ r in Set.Ioi 0, energyDensity r (f r) (deriv f r)
```

## Numerical facts

These assertions were checked in ball arithmetic. The proof assumes them, as the proposition `Facts` about exact real numbers, with their definitions in the namespace `Numerics`. A body of `...` stands for an array in the certificate.

```python
bits = 16384
# Written by solver/run.sh.  See solver/README.md.
# A long number is a sum of limbs, each an exact binary fraction of about 4900 bits, so that the arithmetic below is
# exact, and reaches far beyond the working precision.  A polynomial is an array (power k, limb l).

J = 15  # pieces
L0 = 4  # limbs of the profile
L = 8  # limbs of the energy
mass = real(1) / real(2)
cells = 8192
eps = 1 / real(2) ** 19512  # bounds every residual
Kb = real(2) ** 6
Kl = real(2) ** 27
Kg = real(2) ** 56

def knot(j: Nat) -> Real: ...
def bend(j: Nat) -> Real: ...
def terms(j: Nat) -> Nat: ...
def cert(j: Nat, i: Nat, k: Nat) -> Real: ...
def nodecert(j: Nat, i: Nat) -> Real: ...
def signs(i: Nat) -> Real: ...
def digits(i: Nat, l: Nat, c: Nat) -> Nat: ...
def ipsign(B: Nat, k: Nat, t: Nat) -> Real: ...
def ipdigits(B: Nat, k: Nat, t: Nat, c: Nat) -> Nat: ...
def bigsign(k: Nat, t: Nat) -> Real: ...
def bigdigits(k: Nat, t: Nat, c: Nat) -> Nat: ...
def rowpiece(i: Nat) -> Nat: ...
def origin(j: Nat) -> Nat: ...
def cut(j: Nat) -> Nat: ...
def tailstart(j: Nat) -> Nat: ...
def tailsize(i: Nat) -> Nat: ...
def tailwords(i: Nat) -> Nat: ...
def finer(j: Nat) -> Nat: ...
def limbs(j: Nat) -> Nat: ...
def active(j: Nat, l: Nat) -> Nat: ...
def support(j: Nat, s: Nat, l: Nat) -> Nat: ...
def blocks(j: Nat, s: Nat, l: Nat) -> Nat: ...
def plan(j: Nat, x: Nat, i: Nat) -> Nat: ...
def na(j: Nat, x: Nat, v: Nat, l: Nat) -> Nat: ...
def nb(j: Nat, x: Nat, v: Nat, l: Nat) -> Nat: ...
def nc(j: Nat, x: Nat, l: Nat) -> Nat: ...

# ---------- Rounding.  The proof uses no property of these functions. ----------

@table(260)
def word(i: Nat) -> Real:
    return real(2) ** (64 * i)

@table(L + 4)
def unit(l: Nat) -> Real:
    return 1 / real(2) ** (4900 * (l + 1))

@table(L + 4)
def perunit(l: Nat) -> Real:
    return real(2) ** (4900 * (l + 1))

@table(4096)
def binade(i: Nat) -> Real:
    return real(2) ** i / real(2) ** 2048

def bisect(k: Nat, x: Real, a: Nat, s: Nat) -> Nat:
    return a if k == 0 else bisect(k - 1, x, a if x < real(a + s) else a + s, s // 2)

def digit(x: Real) -> Real:
    return real(bisect(64, x, 0, 9223372036854775808))

def wordcount(k: Nat, x: Real, a: Nat, s: Nat) -> Nat:
    return a if k == 0 else wordcount(k - 1, x, a if x < word(a + s) else a + s, s // 2)

def exponent(k: Nat, x: Real, a: Nat, s: Nat) -> Nat:
    return a if k == 0 else exponent(k - 1, x, a if x < binade(a + s) else a + s, s // 2)

# A short number just below 1 / d.
def recip(d: Real) -> Real:
    scale = binade(4096 - exponent(12, d, 0, 2048))
    first = (digit(binade(2048 + 63) / (d * scale) - 0.3) * binade(2048 - 63)) * scale
    return first * (1 + digit((1 - d * first) * binade(2048 + 124)) * binade(2048 - 124))

def shortdiv(i: Nat, x: Real, d: Real) -> Real:
    top = digit(x)
    rest = 0 if i == 0 else (x - top * d) * word(1)
    return top if i == 0 else top * word(i) + shortdiv(i - 1, rest, d)

def longdiv(i: Nat, x: Real, d: Real) -> Real:
    top = shortdiv(min(i, 20), x, d)
    rest = 0 if i < 21 else (x * word(20) - top * d) * word(1)
    return top if i < 21 else top * word(i - 20) + longdiv(i - 21, rest, d)

# x / d, rounded to limb l.  d is just below 1.
def rounded(x: Real, d: Real, l: Nat) -> Real:
    y = abs(x) * perunit(l)
    i = wordcount(8, y, 0, 128)
    return longdiv(i, y * 0.5 ** (64 * i), d) * (-unit(l) if x < 0 else unit(l))

def short(x: Real) -> Real:
    y = abs(x) * word(1) + 0.3
    i = wordcount(8, y, 0, 128)
    return 0 if y < 1 else longdiv(i, y / word(i), 1) / (-word(1) if x < 0 else word(1))

@table(169, L + 4)
def number(i: Nat, l: Nat) -> Real:
    return signs(i) * unit(l) * sum(digits(i, l, c) * word(c) for c in range(78))

# ---------- The pieces: r = N / D, with N = p + q x, D = 1 - bend x and -1 <= x <= 1. ----------

def radius(j: Nat) -> Real:
    return real(1) / real(1) * knot(j)

@table(J)
def p(j: Nat) -> Real:
    return (radius(j + 1) * (1 - bend(j)) + radius(j) * (1 + bend(j))) / 2

@table(J)
def q(j: Nat) -> Real:
    return (radius(j + 1) * (1 - bend(j)) - radius(j) * (1 + bend(j))) / 2

@table(J)
def dl(j: Nat) -> Real:
    return q(j) + p(j) * bend(j)

@table(J)
def dl2(j: Nat) -> Real:
    return 2 * dl(j) ** 2

@table(J, 2)
def cN(j: Nat, i: Nat) -> Real:
    return p(j) if i == 0 else q(j)

@table(J, 3)
def cN2(j: Nat, i: Nat) -> Real:
    return p(j) ** 2 if i == 0 else 2 * p(j) * q(j) if i == 1 else q(j) ** 2

@table(J, 3)
def cD2(j: Nat, i: Nat) -> Real:
    return choose(2, i) * (-bend(j)) ** i

@table(J, 5)
def cD4(j: Nat, i: Nat) -> Real:
    return choose(4, i) * (-bend(j)) ** i

@table(J, 3)
def cA(j: Nat, i: Nat) -> Real:
    return cN2(j, i) + 2 * cD2(j, i)

@table(J, 3)
def cU(j: Nat, i: Nat) -> Real:
    return (real(1) * dl(j) / real(2)) ** 2 * cN2(j, i)

@table(J, 3)
def cUV(j: Nat, i: Nat) -> Real:
    return cU(j, i) + dl2(j) * cD2(j, i)

# ---------- The Taylor series of the profile.  The proof uses no property of this table either. ----------

@table(2 * 48, 48)
def bigev(t: Nat, i: Nat) -> Real:
    return 0 if t == 1 else (real(t // 2) if t % 2 == 0 else -real(t // 2)) ** i

@table(2 * 48, 48)
def bigip(k: Nat, t: Nat) -> Real:
    return bigsign(k, t) * sum(bigdigits(k, t, c) * word(c) for c in range(7))

bigden = factorial(2 * 48 - 2)

@table(2 * 48)
def weight(t: Nat) -> Real:
    return choose(2 * 48 - 2, 48 - 1 + t // 2)

@table(9952)
def recipk(k: Nat) -> Real:
    return recip(real(max(k * (k - 1), 1)))

def seed(j: Nat, s: Nat, k: Nat, l: Nat) -> Real:
    return number(5 * J + 4 + 6 * j + 2 * s + k, l)

@table(J, 3)
def divisor(j: Nat, i: Nat) -> Real:
    return (1 - seed(j, 0, 0, 0)) ** 2 + cA(j, 0) * seed(j, 1, 0, 0) ** 2 if i == 0 else cA(j, 0) if i == 1 else cN2(j, 0)

@table(J, 3)
def recipj(j: Nat, i: Nat) -> Real:
    return recip(divisor(j, i))

@table(J, 3)
def nearone(j: Nat, i: Nat) -> Real:
    return divisor(j, i) * recipj(j, i)

@table(19550160)
def series(i: Nat) -> Real:
    j = rowpiece(i // 1680)
    n = limbs(j)
    o = origin(j)
    size = 1680 * n
    K = (i - o) // size
    e = (i - o) % size
    part = 0 if e < 384 * n else 1 if e < 912 * n else 2 if e < 1296 * n else 3
    y = e - (0 if part == 0 else 384 if part == 1 else 912 if part == 2 else 1296) * n
    l = y // 11 % n if part == 1 else y % n
    t = y // (4 * n)
    s = y % 11 if part == 1 else y // n % 4
    r = y // 11 // n
    k = K * 48 + r
    kk = k * (k - 1)
    s2 = 3 if s % 2 == 1 else 0
    a = 8 if s == 0 else 4 if s == 1 else 10 if s == 2 else 7
    b = 7 if s % 2 == 1 else 8
    def first(l1: Nat) -> Nat:
        return max(1, K + 1 - blocks(j, s2, l - l1))
    def beyond(l1: Nat) -> Nat:
        return min((K + 1) // 2 if s == s2 else K, blocks(j, s, l1))
    ways = 8 if part == 0 and 16 < sum(beyond(l1) - first(l1) for l1 in range(l + 1)) else 1
    def earlier(h: Nat, l1: Nat) -> Real:
        lo = first(l1) + (h + 3 * l1) % ways
        return 0 if i == 0 else sum(series(min(o + (lo + ways * x) * size + (912 + 4 * t + s) * n + (l1), i - 1)) * series(min(o + (K - (lo + ways * x)) * size + (912 + 4 * t + s2) * n + (l - l1), i - 1)) for x in range((beyond(l1) + ways - 1 - lo) // ways))
    sides = 2 if s != s2 and 0 < K else 1
    lowest = sum(1 if max(blocks(j, s, l1), blocks(j, s2, l1)) <= K else 0 for l1 in range(min(l, L0 - 1) if part == 1 and s < 4 else 0))
    runs = (l + 1 - lowest) * sides
    stride = 4 // runs + 1
    def nearby(l1: Nat, side: Nat, lo: Nat) -> Real:
        old = b if side == 0 else a
        new = a if side == 0 else b
        return 0 if i == 0 else sum(series(min(o + (lo + stride * x) // 48 * size + 384 * n + ((lo + stride * x) % 48 * n + (l - l1)) * 11 + (old), i - 1)) * series(min(o + (k - (lo + stride * x)) // 48 * size + 384 * n + ((k - (lo + stride * x)) % 48 * n + (l1)) * 11 + (new), i - 1))
                                    for x in range(((r if K == 0 else r + 1) + stride - 1 - lo) // stride if K < blocks(j, s if side == 0 else s2, l1) else 0))
    def linear(l1: Nat) -> Real:
        return 0 if i == 0 else 0 if s == 0 or n <= l1 else (
            (k - 1) * ((k - 1) * cA(j, 1) * series(min(o + (k - 1) // 48 * size + 384 * n + ((k - 1) % 48 * n + (l1)) * 11 + (7), i - 1)) + (k - 2) * cA(j, 2) * series(min(o + (k - 2) // 48 * size + 384 * n + ((k - 2) % 48 * n + (l1)) * 11 + (7), i - 1)))
            - sum(cU(j, x) * series(min(o + (k - 2 - x) // 48 * size + 384 * n + ((k - 2 - x) % 48 * n + (l1)) * 11 + (5), i - 1)) for x in range(min(3, k - 1))) if s == 1 else
            sum(cUV(j, x) * series(min(o + (k - 2 - x) // 48 * size + 384 * n + ((k - 2 - x) % 48 * n + (l1)) * 11 + (6), i - 1)) for x in range(min(3, k - 1)))
            - kk * (cN2(j, 1) * series(min(o + (k - 1) // 48 * size + 384 * n + ((k - 1) % 48 * n + (l1)) * 11 + (8), i - 1)) + cN2(j, 2) * series(min(o + (k - 2) // 48 * size + 384 * n + ((k - 2) % 48 * n + (l1)) * 11 + (8), i - 1))) if s == 2 else
            cN2(j, 1) * series(min(o + (k - 1) // 48 * size + 384 * n + ((k - 1) % 48 * n + (l1)) * 11 + (9), i - 1)) + cN2(j, 2) * series(min(o + (k - 2) // 48 * size + 384 * n + ((k - 2) % 48 * n + (l1)) * 11 + (9), i - 1)))
    def known() -> Real:
        return 0 if i == 0 else (
            linear(l) if l == 0 or active(j, l - 1) <= K else
            series(min(o + (k) // 48 * size + 384 * n + ((k) % 48 * n + (l - 1)) * 11 + (0), i - 1)) + 2 * series(min(o + (0) // 48 * size + 384 * n + ((0) % 48 * n + (0)) * 11 + (8), i - 1)) * series(min(o + (k) // 48 * size + 384 * n + ((k) % 48 * n + (l - 1)) * 11 + (8), i - 1)) - series(min(o + (k) // 48 * size + 384 * n + ((k) % 48 * n + (l - 1)) * 11 + (9), i - 1)) if s == 0 else
            series(min(o + (k) // 48 * size + 384 * n + ((k) % 48 * n + (l - 1)) * 11 + (1), i - 1)) + kk * cA(j, 0) * series(min(o + (k) // 48 * size + 384 * n + ((k) % 48 * n + (l - 1)) * 11 + (7), i - 1)) + (1 - series(min(o + (0) // 48 * size + 384 * n + ((0) % 48 * n + (0)) * 11 + (7), i - 1))) * series(min(o + (k) // 48 * size + 384 * n + ((k) % 48 * n + (l - 1)) * 11 + (4), i - 1)) if s == 1 else
            series(min(o + (k) // 48 * size + 384 * n + ((k) % 48 * n + (l - 1)) * 11 + (2), i - 1)) - kk * cN2(j, 0) * series(min(o + (k) // 48 * size + 384 * n + ((k) % 48 * n + (l - 1)) * 11 + (8), i - 1)) + series(min(o + (0) // 48 * size + 384 * n + ((0) % 48 * n + (0)) * 11 + (8), i - 1)) * series(min(o + (k) // 48 * size + 384 * n + ((k) % 48 * n + (l - 1)) * 11 + (4), i - 1)) if s == 2 else
            series(min(o + (k) // 48 * size + 384 * n + ((k) % 48 * n + (l - 1)) * 11 + (3), i - 1)) - 2 * (1 - series(min(o + (0) // 48 * size + 384 * n + ((0) % 48 * n + (0)) * 11 + (7), i - 1))) * series(min(o + (k) // 48 * size + 384 * n + ((k) % 48 * n + (l - 1)) * 11 + (7), i - 1)) + cN2(j, 0) * series(min(o + (k) // 48 * size + 384 * n + ((k) % 48 * n + (l - 1)) * 11 + (9), i - 1))
        ) + linear(l + 1) + (dl2(j) * series(min(o + (0) // 48 * size + 384 * n + ((0) % 48 * n + (0)) * 11 + (8), i - 1)) * series(min(o + (k - 2) // 48 * size + 384 * n + ((k - 2) % 48 * n + (l)) * 11 + (9), i - 1)) if s == 2 else 0)
    def task(h: Nat) -> Real:
        return 0 if i == 0 else (
            sum(bigip(r, x) * (series(min(o + K * size + (8 * (x) + 4 * (0) + s) * n + l, i - 1)) + series(min(o + K * size + (8 * (x) + 4 * (1) + s) * n + l, i - 1)) if r % 2 == 0 else series(min(o + K * size + (8 * (x) + 4 * (0) + s) * n + l, i - 1)) - series(min(o + K * size + (8 * (x) + 4 * (1) + s) * n + l, i - 1))) for x in range(0 if K == 0 else 48)) / bigden if h == 0 else
            sum(bigip(r + 48, x) * (series(min(o + (K - 1) * size + (1296 + 8 * (x) + 4 * (0) + s) * n + l, i - 1)) + series(min(o + (K - 1) * size + (1296 + 8 * (x) + 4 * (1) + s) * n + l, i - 1)) if (r + 48) % 2 == 0 else series(min(o + (K - 1) * size + (1296 + 8 * (x) + 4 * (0) + s) * n + l, i - 1)) - series(min(o + (K - 1) * size + (1296 + 8 * (x) + 4 * (1) + s) * n + l, i - 1))) for x in range(0 if K == 0 else 48)) / bigden if h == 1 else
            (2 if s == s2 and 0 < K else 1) * nearby(l - (h - 2) // stride // sides, (h - 2) // stride % sides, 1 + (h - 2) % stride) if h < runs * stride + 2 else
            (2 if s == s2 else 1) * sum(series(min(o + (0) // 48 * size + 384 * n + ((0) % 48 * n + (l - x)) * 11 + (b), i - 1)) * series(min(o + (k) // 48 * size + 384 * n + ((k) % 48 * n + (x)) * 11 + (a), i - 1)) for x in range(l)) + (-known() if s == 1 else known()))
    def residual() -> Real:
        return (-real(1) if s == 1 else 1) * sum(task(h) for h in range(runs * stride + 3))
    def half(odd: Nat) -> Real:
        return 0 if i == 0 else sum(bigev(t, 16 * h + 8 * x + 2 * v + odd) * series(min(o + (K * 48 + 16 * h + 8 * x + 2 * v + odd) // 48 * size + 384 * n + ((K * 48 + 16 * h + 8 * x + 2 * v + odd) % 48 * n + (l)) * 11 + (a), i - 1))
                                    for h in range(3) for x in range(2) for v in range(4))
    def carried(x: Nat) -> Real:
        return 0 if i == 0 else sum(cD4(j, h + 1) * series(min(o + (k - 1 - h) // 48 * size + 384 * n + ((k - 1 - h) % 48 * n + (l)) * 11 + (x), i - 1)) for h in range(min(4, k)))
    def coefficient() -> Real:
        return 0 if i == 0 else (
            series(min(o + (k) // 48 * size + 384 * n + ((k) % 48 * n + (l)) * 11 + (s - 2), i - 1)) + carried(s - 2) if s == 7 or s == 8 else
            (seed(j, s - 5, k, l) if s == 5 or s == 6 else seed(j, 2, k, l) if s == 9 else 0) if k < 2 else
            residual() if s < 4 else
            series(min(o + (k) // 48 * size + 384 * n + ((k) % 48 * n + (l)) * 11 + (4), i - 1)) + dl2(j) * series(min(o + (k - 2) // 48 * size + 384 * n + ((k - 2) % 48 * n + (l)) * 11 + (9), i - 1)) if s == 10 else
            0 if support(j, s, l) <= k else
            rounded(-recipj(j, 0) * ((1 - series(min(o + (0) // 48 * size + 384 * n + ((0) % 48 * n + (0)) * 11 + (7), i - 1))) * series(min(o + (k) // 48 * size + 384 * n + ((k) % 48 * n + (l)) * 11 + (1), i - 1)) + cA(j, 0) * (series(min(o + (0) // 48 * size + 384 * n + ((0) % 48 * n + (0)) * 11 + (8), i - 1)) * series(min(o + (k) // 48 * size + 384 * n + ((k) % 48 * n + (l)) * 11 + (2), i - 1)) + kk // 2 * (series(min(o + (k) // 48 * size + 384 * n + ((k) % 48 * n + (l)) * 11 + (3), i - 1)) + cN2(j, 0) * series(min(o + (k) // 48 * size + 384 * n + ((k) % 48 * n + (l)) * 11 + (0), i - 1))))), nearone(j, 0), l) if s == 4 else
            rounded(-recipj(j, 1) * recipk(k) * ((1 - series(min(o + (0) // 48 * size + 384 * n + ((0) % 48 * n + (0)) * 11 + (7), i - 1))) * series(min(o + (k) // 48 * size + 384 * n + ((k) % 48 * n + (l)) * 11 + (4), i - 1)) + series(min(o + (k) // 48 * size + 384 * n + ((k) % 48 * n + (l)) * 11 + (1), i - 1)) + kk * cA(j, 0) * carried(5)), nearone(j, 1) * recipk(k) * kk, l) if s == 5 else
            binade(2048 - finer(j)) * rounded(binade(2048 + finer(j)) * recipj(j, 2) * recipk(k) * (series(min(o + (0) // 48 * size + 384 * n + ((0) % 48 * n + (0)) * 11 + (8), i - 1)) * series(min(o + (k) // 48 * size + 384 * n + ((k) % 48 * n + (l)) * 11 + (4), i - 1)) + series(min(o + (k) // 48 * size + 384 * n + ((k) % 48 * n + (l)) * 11 + (2), i - 1)) - kk * cN2(j, 0) * carried(6)), nearone(j, 2) * recipk(k) * kk, l) if s == 6 else
            binade(2048 - 2 * finer(j)) * rounded(binade(2048 + 2 * finer(j)) * (series(min(o + (k) // 48 * size + 384 * n + ((k) % 48 * n + (l)) * 11 + (0), i - 1)) + 2 * series(min(o + (0) // 48 * size + 384 * n + ((0) % 48 * n + (0)) * 11 + (8), i - 1)) * series(min(o + (k) // 48 * size + 384 * n + ((k) % 48 * n + (l)) * 11 + (8), i - 1))), 1, l))
    return 0 if i == 0 else 0 if active(j, l) <= K else coefficient() if part == 1 else 0 if t == 1 else (
        weight(t) * (2 * sum(earlier(h, l1) for h in range(ways) for l1 in range(l + 1))
         + sum(series(min(o + (K // 2) * size + (912 + 4 * t + s) * n + (l1), i - 1)) * series(min(o + (K // 2) * size + (912 + 4 * t + s) * n + (l - l1), i - 1)) for l1 in range(l + 1 if 0 < K and K % 2 == 0 else 0)) if s == s2 else
         sum(earlier(h, l1) for h in range(ways) for l1 in range(l + 1))) if part == 0 else
        (0 if blocks(j, s, l) <= K else half(0) + half(1) if t % 2 == 0 else 2 * half(0) - series(i - 1 - (4 * n - 1))) if part == 2 else
        series(min(o + K * size + (8 * (t // 2) + 4 * (t % 2) + s) * n + l, i - 1)) + weight(t) * (sum(series(min(o + (0) * size + (912 + 4 * t + s2) * n + (l - x // 2), i - 1)) * series(min(o + (K) * size + (912 + 4 * t + s) * n + (x // 2), i - 1)) if x % 2 == 0 else series(min(o + (0) * size + (912 + 4 * t + s) * n + (l - x // 2), i - 1)) * series(min(o + (K) * size + (912 + 4 * t + s2) * n + (x // 2), i - 1)) for x in range(2 * l + 2)) if s != s2 and 0 < K else
                            (1 if K == 0 else 2) * sum(series(min(o + (0) * size + (912 + 4 * t + s2) * n + (l - x), i - 1)) * series(min(o + (K) * size + (912 + 4 * t + s) * n + (x), i - 1)) for x in range(l + 1))))

def stored(j: Nat, s: Nat, k: Nat, l: Nat) -> Real:
    return series(origin(j) + (k // 48 * 1680 + 384) * limbs(j) + (k % 48 * limbs(j) + l) * 11 + s)

# The last coefficients are short but slow to compute, so they are in data.npz.
@table(92448 + 1)
def tailplace(i: Nat) -> Nat:
    return 0 if i == 0 else tailplace(i - 1) + tailsize(i - 1) // 2

@table(92448)
def tailnumber(i: Nat) -> Real:
    return (sum(tailwords(tailplace(i) + c) * binade(2048 + 32 * (c % 2)) * word(c // 2) for c in range(tailsize(i) // 2))
            * (unit(L0 - 1) if tailsize(i) % 2 == 0 else -unit(L0 - 1)))

def primary(j: Nat, s: Nat, k: Nat, l: Nat) -> Real:
    return (stored(j, s, k, l) if k < cut(j) else 0 if l + 1 < L0 or terms(j) <= k else
            tailnumber(tailstart(j) + 4 * (k - cut(j)) + min(s - 4, 3)) * binade(2048 - (s - 3) // 3 * finer(j)))

@table(J, 2, 1701)
def tailproduct(j: Nat, s: Nat, k: Nat) -> Real:
    return sum(cD4(j, i) * primary(j, 5 + s, cut(j) + k - i, L0 - 1) for i in range(5))

def base(j: Nat, s: Nat, k: Nat, l: Nat) -> Real:
    return ((0 if l + 1 < L0 else tailproduct(j, s - 7, k - cut(j))) if (s == 7 or s == 8) and cut(j) <= k
            else primary(j, s, k + 2 if s == 4 else k, l)) if k < terms(j) and l < L0 else 0

# ---------- From here on, everything is used by the proof. ----------
# base 4 is the multiplier ell, 5 and 6 are u / D^4 and z / D^4, 7 is u = 1 - cos f, 8 is z = sin f / N, and 9 is w = z^2.

assert all(base(j, 7 + s, k, l) == sum(cD4(j, i) * base(j, 5 + s, k - i, l) for i in range(min(k + 1, 5)))
           for j in range(J) for s in range(2) for k in range(terms(j) + 5) for l in range(L))

def cs(j: Nat, k: Nat, l: Nat) -> Real:
    return (real(1) if k == 0 and l == 0 else 0) - base(j, 7, k, l)

def sn(j: Nat, k: Nat, l: Nat) -> Real:
    return sum(cN(j, i) * base(j, 8, k - i, l) for i in range(min(k + 1, 2)))

def cs1(j: Nat, k: Nat, l: Nat) -> Real:
    return real(k + 1) * cs(j, k + 1, l)

def sn1(j: Nat, k: Nat, l: Nat) -> Real:
    return real(k + 1) * sn(j, k + 1, l)

def Pc(j: Nat, k: Nat, l: Nat) -> Real:
    return sum(cA(j, i) * cs1(j, k - i, l) for i in range(min(k + 1, 3)))

def Ps(j: Nat, k: Nat, l: Nat) -> Real:
    return sum(cN2(j, i) * sn1(j, k - i, l) for i in range(min(k + 1, 3)))

def Uu(j: Nat, k: Nat, l: Nat) -> Real:
    return sum(cU(j, i) * base(j, 5, k - i, l) for i in range(min(k + 1, 3))) - base(j, 4, k, l)

def UVz(j: Nat, k: Nat, l: Nat) -> Real:
    return sum(cUV(j, i) * base(j, 6, k - i, l) for i in range(min(k + 1, 3)))

def nu(j: Nat, k: Nat, l: Nat) -> Real:
    return base(j, 4, k, l) + dl2(j) * base(j, 9, k, l)

def om(j: Nat, k: Nat, l: Nat) -> Real:
    return dl(j) * sum(cN(j, i) * base(j, 9, k - i, l) for i in range(min(k + 1, 2)))

# ---------- The two Riccati inequalities, on each of many cells. ----------

def trial(j: Nat, i: Nat, k: Nat, l: Nat) -> Real:
    return cert(j, i, k) if k < 9 and l == 0 else 0

def source(j: Nat, i: Nat, k: Nat, l: Nat) -> Real:
    return (cs(j, k, l) if i == 0 else sn(j, k, l) if i == 1 else cs1(j, k, l) if i == 2 else sn1(j, k, l) if i == 3
            else base(j, 8, k, l) if i == 4 else base(j, 4, k, l) if i == 5 else nu(j, k, l) if i == 6
            else trial(j, 0, k, l) if i == 7 else trial(j, 1, k, l) if i == 8
            else real(k + 1) * trial(j, 0, k + 1, l) if i == 9 else real(k + 1) * trial(j, 1, k + 1, l))

@table(J, 11, 16)
def low(j: Nat, i: Nat, k: Nat) -> Real:
    return short(sum(source(j, i, k, l) for l in range(L)))

@table(J, 11)
def spread(j: Nat, i: Nat) -> Real:
    return (sum(abs(sum(source(j, i, k, l) for l in range(L)) - (low(j, i, k) if k < 16 else 0)) for k in range(terms(j) + 16))
            + sum(k * abs(low(j, i, k)) for k in range(16)) * (1 / cells))

@table(J, 11)
def rad(j: Nat, i: Nat) -> Real:
    return short(spread(j, i)) + 2 / word(1)

assert all(spread(j, i) <= rad(j, i) for j in range(J) for i in range(11))

def mid(j: Nat, i: Nat, x: Real) -> Real:
    return sum(low(j, i, k) * x ** k for k in range(16))

def mr(a: Real, ar: Real, b: Real, br: Real) -> Real:
    return abs(a) * br + ar * (abs(b) + br)

def disc(a: Real, ar: Real, b: Real, br: Real, c: Real, cr: Real, extra: Real) -> Real:
    return min(a - ar, (a - ar) * (c - cr + extra) - (abs(b) + br) ** 2)

def riccati(d: Real, th: Real, slope: Real, N: Real, Nr: Real, D: Real, Dr: Real, c: Real, cr: Real, s: Real, sr: Real, c1: Real, c1r: Real, s1: Real, s1r: Real, z: Real, zr: Real, el: Real, elr: Real, mu: Real, mur: Real, al: Real, alr: Real, be: Real, ber: Real, al1: Real, al1r: Real, be1: Real, be1r: Real) -> Real:
    return min(disc((((N * N) + (real(2) * (D * D))) - (th * (s * s))), ((mr(N, Nr, N, Nr) + mr(real(2), real(0), (D * D), mr(D, Dr, D, Dr))) + mr(th, real(0), (s * s), mr(s, sr, s, sr))),
                    ((th * (s * s1)) - al), (mr(th, real(0), (s * s1), mr(s, sr, s1, s1r)) + alr),
                    ((el - al1) + (th * (((63 / 64) * (((c * s1) - (s * c1)) * ((c * s1) - (s * c1)))) - (s1 * s1)))), ((elr + al1r) + mr(th, real(0), (((63 / 64) * (((c * s1) - (s * c1)) * ((c * s1) - (s * c1)))) - (s1 * s1)), (mr((63 / 64), real(0), (((c * s1) - (s * c1)) * ((c * s1) - (s * c1))), mr(((c * s1) - (s * c1)), (mr(c, cr, s1, s1r) + mr(s, sr, c1, c1r)), ((c * s1) - (s * c1)), (mr(c, cr, s1, s1r) + mr(s, sr, c1, c1r)))) + mr(s1, s1r, s1, s1r)))),
                    (mass * d) ** 2 * max(N - Nr, 0) ** 2 / (D + Dr) ** 4 - 1 / Kl),
               disc((real(1) - (th * (z * z))), (real(0) + mr(th, real(0), (z * z), mr(z, zr, z, zr))),
                    ((th * (z * s1)) - be), (mr(th, real(0), (z * s1), mr(z, zr, s1, s1r)) + ber),
                    ((mu - ((slope * be) + (N * be1))) - (th * (s1 * s1))), ((mur + (mr(slope, real(0), be, ber) + mr(N, Nr, be1, be1r))) + mr(th, real(0), (s1 * s1), mr(s1, s1r, s1, s1r))),
                    (mass * d) ** 2 * max(N - Nr, 0) ** 2 / (D + Dr) ** 4 + 2 * d ** 2 / (D + Dr) ** 2 + d ** 2 * max(z - zr, 0) ** 2 / 2 - 1 / Kl))

def cell(j: Nat, x: Real) -> Nat:
    return 1 if (0 < riccati(dl(j), max(0, min(Kl, sum(cert(j, 2, k) * x ** k for k in range(9)))), q(j),
                             p(j) + q(j) * x, q(j) * (1 / cells), 1 - bend(j) * x, bend(j) * (1 / cells),
                             mid(j, 0, x), rad(j, 0), mid(j, 1, x), rad(j, 1), mid(j, 2, x), rad(j, 2), mid(j, 3, x), rad(j, 3), mid(j, 4, x), rad(j, 4), mid(j, 5, x), rad(j, 5), mid(j, 6, x), rad(j, 6), mid(j, 7, x), rad(j, 7), mid(j, 8, x), rad(j, 8), mid(j, 9, x), rad(j, 9), mid(j, 10, x), rad(j, 10))
                 and all(abs(mid(j, i, x)) + rad(j, i) <= (Kb / 4 if 1 < i else 2) for i in range(5))
                 and -0.5 <= mid(j, 1, x) - rad(j, 1)) else 0

assert all(cell(j, (2 * i + 1) / cells - 1) == 1 for j in range(J) for i in range(cells))

assert radius(0) == 0 and 1 <= radius(J) and all(
    0 <= radius(j) and radius(j) < radius(j + 1) and 0 <= bend(j) and bend(j) < 1 and 1 <= Kb * q(j) and (j == 0 or 1 <= Kb * radius(j))
    and (p(j) + q(j)) ** 2 + 8 <= Kg and dl(j) ** 2 <= Kg
    and (mass * dl(j)) ** 2 * (p(j) + q(j)) ** 2 / (1 - bend(j)) ** 4 + 2 * dl(j) ** 2 / (1 - bend(j)) ** 2
    + sum(abs(low(j, 5, k)) for k in range(16)) + rad(j, 5) + sum(abs(low(j, 6, k)) for k in range(16)) + rad(j, 6) <= Kg
    for j in range(J))

# ---------- The ends of the pieces.  A node has cos f, sin f and their two momenta. ----------

def node(j: Nat, i: Nat, l: Nat) -> Real:
    return number(J + 4 * j + i, l)

def nodeval(j: Nat, i: Nat) -> Real:
    return sum(node(j, i, l) for l in range(L))

@table(J, 2, 4, L)
def edge(j: Nat, side: Nat, i: Nat, l: Nat) -> Real:
    return sum((cs(j, k, l) if i == 0 else sn(j, k, l) if i == 1 else Pc(j, k, l) if i == 2 else Ps(j, k, l))
               * (2 * real(side) - 1) ** (k % 2) for k in range(terms(j) + 16))

assert all(show(abs(sum(edge(j, side, i, l) - (1 if i < 2 else dl(j)) * node(j + side, i, l) for l in range(L)))) <= eps
           for j in range(J) for side in range(2) for i in range(4))

def trialat(j: Nat, i: Nat, x: Real) -> Real:
    return (1 if i == 0 else p(j) + q(j) * x) * sum(cert(j, i, k) * x ** k for k in range(9))

assert all(abs(dl(j) * nodecert(j, i)) <= Kl and abs(dl(j) * nodecert(j + 1, i)) <= Kl
           and trialat(j, i, -1) + 1 / Kl <= dl(j) * nodecert(j, i) and dl(j) * nodecert(j + 1, i) + 1 / Kl <= trialat(j, i, 1)
           for j in range(J) for i in range(2))

assert nodeval(0, 0) == -1 and nodeval(0, 1) == 0 and nodeval(0, 2) == 0
assert -radius(J) / 2 <= nodecert(J, 0) and -radius(J) / 2 <= nodecert(J, 1)

tail = 1 / real(2) ** 19600  # bounds the profile at the last node
assert (abs(sum(node(J, 0, l) - (real(1) if l == 0 else 0) for l in range(L))) <= tail and abs(nodeval(J, 1)) <= tail
        and abs(nodeval(J, 2)) <= radius(J) * tail and abs(nodeval(J, 3)) <= radius(J) * tail and tail + 8.0 ** J * eps <= 0.01)

# ---------- The sum of the pieces' energies. ----------

def total(l: Nat) -> Real:
    return unit(l) * (
    real(136737623131130321804498…(1477 characters)) if l == 0 else
    real(108670614920168829408999…(1476 characters)) if l == 1 else
    real(362382657609957978509379…(1475 characters)) if l == 2 else
    real(997807693558501174772645…(1475 characters)) if l == 3 else
    real(147182321032184051478246…(1475 characters)) if l == 4 else
    real(514886103742559738268263…(1475 characters)) if l == 5 else
    real(929765663675613141197132…(1475 characters)) if l == 6 else
    real(622451692037975541031999…(1475 characters)) if l == 7 else
    0)

… (the rest is unrolled code or a table)
tolerance = 1 / real(2) ** 38860
assert (abs(sum(sum(number(j, l) for j in range(J)) + 2 * node(J, 2, l) - total(l) for l in range(L)))
        + sum(200 * Kl ** 3 * eps ** 2 / dl(j) for j in range(J))
        + sum(5000 * Kg * Kb ** 4 * (8.0 ** j * eps) ** 2 / dl(j) for j in range(J))
        + radius(J) * (40 + 16 * mass ** 2 * radius(J) ** 2) * (tail + 8.0 ** J * eps) ** 2) <= tolerance

# ---------- Products of polynomials, by three levels of Toom-Cook evaluation and interpolation. ----------

@table(17, 32, 16)
def ev(B: Nat, t: Nat, i: Nat) -> Real:
    return 0 if t == 1 else (real(t // 2) if t % 2 == 0 else -real(t // 2)) ** i

@table(17, 32, 16)
def ip(B: Nat, k: Nat, t: Nat) -> Real:
    return ipsign(B, k, t) * sum(ipdigits(B, k, t, c) * word(c) for c in range(2))

@table(17)
def ipden(B: Nat) -> Real:
    return factorial(2 * B - 2)

assert all(sum(ip(B, k, t) * (ev(B, 2 * t, i) * ev(B, 2 * t, i2) + (-real(1)) ** k * (ev(B, 2 * t + 1, i) * ev(B, 2 * t + 1, i2))) for t in range(B))
           == (ipden(B) if i + i2 == k else 0) for B in range(17) for k in range(2 * B) for i in range(B) for i2 in range(B))

assert all(0 < plan(j, x, i) and plan(j, x, i) < 17 for j in range(J) for x in range(5) for i in range(3))

def block(j: Nat, x: Nat) -> Nat:
    return plan(j, x, 2) * plan(j, x, 1) * plan(j, x, 0)

# No polynomial of piece j is longer than this.
def span(j: Nat) -> Nat:
    return terms(j) + 16 + plan(j, 0, 9)

assert all((nc(j, x, l) + 1) * block(j, x) + 2 <= span(j) for j in range(J) for x in range(5) for l in range(L))

# What u^2 and z^2 should be.
def target(j: Nat, x: Nat, k: Nat, l: Nat) -> Real:
    return 2 * base(j, 7, k, l) - sum(cN2(j, i) * base(j, 9, k - i, l) for i in range(min(k + 1, 3))) if x == 0 else base(j, 9, k, l)

def square(j: Nat, x: Nat) -> Real:
    SB1 = plan(j, x, 0)
    SB2 = plan(j, x, 1)
    SB3 = plan(j, x, 2)
    def Sa(v: Nat, k: Nat, l: Nat) -> Real:
        return base(j, 7 + x, k, l)
    @table(1, L, span(j) // (SB3 * SB2 * SB1) + 1)
    def San(v: Nat, l: Nat, K: Nat) -> Real:
        return sum(abs(Sa(v, K * (SB3 * SB2 * SB1) + i, l)) for i in range((SB3 * SB2 * SB1)))
    @table(1, plan(j, x, 3), plan(j, x, 4) * (SB3 * SB2 * SB1))
    def Sa0(v: Nat, l: Nat, K: Nat) -> Real:
        return Sa(v, K, l)
    @table(2 * SB1, 1, plan(j, x, 3), plan(j, x, 4) * (SB3 * SB2))
    def Sa1(t1: Nat, v: Nat, l: Nat, K: Nat) -> Real:
        return sum(ev(SB1, t1, i) * Sa0(v, l, K * SB1 + i) for i in range(SB1)) if K < na(j, x, v, l) * (SB3 * SB2) else 0
    @table(2 * SB1, 2 * SB2, 1, plan(j, x, 3), plan(j, x, 4) * SB3)
    def Sa2(t1: Nat, t2: Nat, v: Nat, l: Nat, K: Nat) -> Real:
        return sum(ev(SB2, t2, i) * Sa1(t1, v, l, K * SB2 + i) for i in range(SB2)) if K < na(j, x, v, l) * SB3 else 0
    @table(2 * SB1, 2 * SB2, 2 * SB3, 1, plan(j, x, 3), plan(j, x, 4) * 1)
    def Sa3(t1: Nat, t2: Nat, t3: Nat, v: Nat, l: Nat, K: Nat) -> Real:
        return sum(ev(SB3, t3, i) * Sa2(t1, t2, v, l, K * SB3 + i) for i in range(SB3)) if K < na(j, x, v, l) * 1 else 0
    @table(2 * SB1, 2 * SB2, 2 * SB3, plan(j, x, 7), plan(j, x, 8) + 1)
    def Sc3(t1: Nat, t2: Nat, t3: Nat, l: Nat, K: Nat) -> Real:
        return sum(Sa3(t1, t2, t3, v, l1, (K + 1 - na(j, x, v, l - l1)) + i) * Sa3(t1, t2, t3, v, l - l1, K - ((K + 1 - na(j, x, v, l - l1)) + i))
                   for v in range(1) for l1 in range(l + 1) for i in range(min(K + 1, na(j, x, v, l1)) - (K + 1 - na(j, x, v, l - l1)))) if K < nc(j, x, l) else 0
    @table(2 * SB1, 2 * SB2, plan(j, x, 7), (plan(j, x, 8) + 1) * SB3)
    def Sc2(t1: Nat, t2: Nat, l: Nat, k: Nat) -> Real:
        return (sum(ip(SB3, k % SB3, t) * (Sc3(t1, t2, 2 * t, l, k // SB3) + Sc3(t1, t2, 2 * t + 1, l, k // SB3) if (k % SB3) % 2 == 0 else Sc3(t1, t2, 2 * t, l, k // SB3) - Sc3(t1, t2, 2 * t + 1, l, k // SB3)) for t in range(SB3))
                + (0 if k < SB3 else sum(ip(SB3, k % SB3 + SB3, t) * (Sc3(t1, t2, 2 * t, l, k // SB3 - 1) + Sc3(t1, t2, 2 * t + 1, l, k // SB3 - 1) if (k % SB3 + SB3) % 2 == 0 else Sc3(t1, t2, 2 * t, l, k // SB3 - 1) - Sc3(t1, t2, 2 * t + 1, l, k // SB3 - 1)) for t in range(SB3)))
                if 0 < nc(j, x, l) and k < (nc(j, x, l) + 1) * SB3 else 0)
    @table(2 * SB1, plan(j, x, 7), (plan(j, x, 8) + 1) * (SB3 * SB2))
    def Sc1(t1: Nat, l: Nat, k: Nat) -> Real:
        return (sum(ip(SB2, k % SB2, t) * (Sc2(t1, 2 * t, l, k // SB2) + Sc2(t1, 2 * t + 1, l, k // SB2) if (k % SB2) % 2 == 0 else Sc2(t1, 2 * t, l, k // SB2) - Sc2(t1, 2 * t + 1, l, k // SB2)) for t in range(SB2))
                + (0 if k < SB2 else sum(ip(SB2, k % SB2 + SB2, t) * (Sc2(t1, 2 * t, l, k // SB2 - 1) + Sc2(t1, 2 * t + 1, l, k // SB2 - 1) if (k % SB2 + SB2) % 2 == 0 else Sc2(t1, 2 * t, l, k // SB2 - 1) - Sc2(t1, 2 * t + 1, l, k // SB2 - 1)) for t in range(SB2)))
                if 0 < nc(j, x, l) and k < (nc(j, x, l) + 1) * (SB3 * SB2) else 0)
    def Sc0(l: Nat, k: Nat) -> Real:
        return (sum(ip(SB1, k % SB1, t) * (Sc1(2 * t, l, k // SB1) + Sc1(2 * t + 1, l, k // SB1) if (k % SB1) % 2 == 0 else Sc1(2 * t, l, k // SB1) - Sc1(2 * t + 1, l, k // SB1)) for t in range(SB1))
                + (0 if k < SB1 else sum(ip(SB1, k % SB1 + SB1, t) * (Sc1(2 * t, l, k // SB1 - 1) + Sc1(2 * t + 1, l, k // SB1 - 1) if (k % SB1 + SB1) % 2 == 0 else Sc1(2 * t, l, k // SB1 - 1) - Sc1(2 * t + 1, l, k // SB1 - 1)) for t in range(SB1)))
                if 0 < nc(j, x, l) and k < (nc(j, x, l) + 1) * (SB3 * SB2 * SB1) else 0)
    @table(plan(j, x, 7), (plan(j, x, 8) + 1) * (SB3 * SB2 * SB1))
    def Sc(l: Nat, k: Nat) -> Real:
        return Sc0(l, k) / (ipden(SB3) * ipden(SB2) * ipden(SB1))
    def Sout(k: Nat, l: Nat) -> Real:
        return Sc(l, k) if 0 < nc(j, x, l) and k < (nc(j, x, l) + 1) * (SB3 * SB2 * SB1) else 0
    Sdrop = sum(0 if l1 + l2 < L and K1 < na(j, x, v, l1) and K2 < na(j, x, v, l2) and K1 + K2 < nc(j, x, l1 + l2) else San(v, l1, K1) * San(v, l2, K2)
                for v in range(1) for l1 in range(L) for l2 in range(L) for K1 in range(span(j) // (SB3 * SB2 * SB1) + 1) for K2 in range(span(j) // (SB3 * SB2 * SB1) + 1))
    return sum(abs(sum(Sout(k, l) - target(j, x, k, l) for l in range(L))) for k in range(span(j))) + Sdrop

def gain(j: Nat, x: Nat) -> Real:
    return 4 * Kb * (2 * span(j) + 3) * (1 if x == 0 else (1 + p(j) + q(j) + dl(j)) ** 2)

assert all(show(gain(i // 2, i % 2) * square(i // 2, i % 2)) <= eps for i in range(2 * J))

@table(1251)
def common(g: Nat) -> Real:
    return prod(real(2 * (g * 16 + i) + 1) for i in range(16))

def boundary(j: Nat, side: Nat, i: Nat, l: Nat) -> Real:
    return sum((edge(j, side, 2 + i, l1) - 2 * dl(j) * node(j + side, 2 + i, l1)) * edge(j, side, i, l2) if min(l1 + l2, L - 1) == l else 0
               for l1 in range(L) for l2 in range(L))

# The residuals of the two field equations, and the action to twice as many digits.
def action(j: Nat) -> Nat:
    AB1 = plan(j, 2, 0)
    AB2 = plan(j, 2, 1)
    AB3 = plan(j, 2, 2)
    def Aa(v: Nat, k: Nat, l: Nat) -> Real:
        return base(j, 4, k, l)
    @table(1, L, span(j) // (AB3 * AB2 * AB1) + 1)
    def Aan(v: Nat, l: Nat, K: Nat) -> Real:
        return sum(abs(Aa(v, K * (AB3 * AB2 * AB1) + i, l)) for i in range((AB3 * AB2 * AB1)))
    @table(1, plan(j, 2, 3), plan(j, 2, 4) * (AB3 * AB2 * AB1))
    def Aa0(v: Nat, l: Nat, K: Nat) -> Real:
        return Aa(v, K, l)
    @table(2 * AB1, 1, plan(j, 2, 3), plan(j, 2, 4) * (AB3 * AB2))
    def Aa1(t1: Nat, v: Nat, l: Nat, K: Nat) -> Real:
        return sum(ev(AB1, t1, i) * Aa0(v, l, K * AB1 + i) for i in range(AB1)) if K < na(j, 2, v, l) * (AB3 * AB2) else 0
    @table(2 * AB1, 2 * AB2, 1, plan(j, 2, 3), plan(j, 2, 4) * AB3)
    def Aa2(t1: Nat, t2: Nat, v: Nat, l: Nat, K: Nat) -> Real:
        return sum(ev(AB2, t2, i) * Aa1(t1, v, l, K * AB2 + i) for i in range(AB2)) if K < na(j, 2, v, l) * AB3 else 0
    @table(2 * AB1, 2 * AB2, 2 * AB3, 1, plan(j, 2, 3), plan(j, 2, 4) * 1)
    def Aa3(t1: Nat, t2: Nat, t3: Nat, v: Nat, l: Nat, K: Nat) -> Real:
        return sum(ev(AB3, t3, i) * Aa2(t1, t2, v, l, K * AB3 + i) for i in range(AB3)) if K < na(j, 2, v, l) * 1 else 0
    def Ab(v: Nat, k: Nat, l: Nat) -> Real:
        return base(j, 7, k, l)
    @table(1, L, span(j) // (AB3 * AB2 * AB1) + 1)
    def Abn(v: Nat, l: Nat, K: Nat) -> Real:
        return sum(abs(Ab(v, K * (AB3 * AB2 * AB1) + i, l)) for i in range((AB3 * AB2 * AB1)))
    @table(1, plan(j, 2, 5), plan(j, 2, 6) * (AB3 * AB2 * AB1))
    def Ab0(v: Nat, l: Nat, K: Nat) -> Real:
        return Ab(v, K, l)
    @table(2 * AB1, 1, plan(j, 2, 5), plan(j, 2, 6) * (AB3 * AB2))
    def Ab1(t1: Nat, v: Nat, l: Nat, K: Nat) -> Real:
        return sum(ev(AB1, t1, i) * Ab0(v, l, K * AB1 + i) for i in range(AB1)) if K < nb(j, 2, v, l) * (AB3 * AB2) else 0
    @table(2 * AB1, 2 * AB2, 1, plan(j, 2, 5), plan(j, 2, 6) * AB3)
    def Ab2(t1: Nat, t2: Nat, v: Nat, l: Nat, K: Nat) -> Real:
        return sum(ev(AB2, t2, i) * Ab1(t1, v, l, K * AB2 + i) for i in range(AB2)) if K < nb(j, 2, v, l) * AB3 else 0
    @table(2 * AB1, 2 * AB2, 2 * AB3, 1, plan(j, 2, 5), plan(j, 2, 6) * 1)
    def Ab3(t1: Nat, t2: Nat, t3: Nat, v: Nat, l: Nat, K: Nat) -> Real:
        return sum(ev(AB3, t3, i) * Ab2(t1, t2, v, l, K * AB3 + i) for i in range(AB3)) if K < nb(j, 2, v, l) * 1 else 0
    @table(2 * AB1, 2 * AB2, 2 * AB3, plan(j, 2, 7), plan(j, 2, 8) + 1)
    def Ac3(t1: Nat, t2: Nat, t3: Nat, l: Nat, K: Nat) -> Real:
        return sum(Aa3(t1, t2, t3, v, l1, (K + 1 - nb(j, 2, v, l - l1)) + i) * Ab3(t1, t2, t3, v, l - l1, K - ((K + 1 - nb(j, 2, v, l - l1)) + i))
                   for v in range(1) for l1 in range(l + 1) for i in range(min(K + 1, na(j, 2, v, l1)) - (K + 1 - nb(j, 2, v, l - l1)))) if K < nc(j, 2, l) else 0
    @table(2 * AB1, 2 * AB2, plan(j, 2, 7), (plan(j, 2, 8) + 1) * AB3)
    def Ac2(t1: Nat, t2: Nat, l: Nat, k: Nat) -> Real:
        return (sum(ip(AB3, k % AB3, t) * (Ac3(t1, t2, 2 * t, l, k // AB3) + Ac3(t1, t2, 2 * t + 1, l, k // AB3) if (k % AB3) % 2 == 0 else Ac3(t1, t2, 2 * t, l, k // AB3) - Ac3(t1, t2, 2 * t + 1, l, k // AB3)) for t in range(AB3))
                + (0 if k < AB3 else sum(ip(AB3, k % AB3 + AB3, t) * (Ac3(t1, t2, 2 * t, l, k // AB3 - 1) + Ac3(t1, t2, 2 * t + 1, l, k // AB3 - 1) if (k % AB3 + AB3) % 2 == 0 else Ac3(t1, t2, 2 * t, l, k // AB3 - 1) - Ac3(t1, t2, 2 * t + 1, l, k // AB3 - 1)) for t in range(AB3)))
                if 0 < nc(j, 2, l) and k < (nc(j, 2, l) + 1) * AB3 else 0)
    @table(2 * AB1, plan(j, 2, 7), (plan(j, 2, 8) + 1) * (AB3 * AB2))
    def Ac1(t1: Nat, l: Nat, k: Nat) -> Real:
        return (sum(ip(AB2, k % AB2, t) * (Ac2(t1, 2 * t, l, k // AB2) + Ac2(t1, 2 * t + 1, l, k // AB2) if (k % AB2) % 2 == 0 else Ac2(t1, 2 * t, l, k // AB2) - Ac2(t1, 2 * t + 1, l, k // AB2)) for t in range(AB2))
                + (0 if k < AB2 else sum(ip(AB2, k % AB2 + AB2, t) * (Ac2(t1, 2 * t, l, k // AB2 - 1) + Ac2(t1, 2 * t + 1, l, k // AB2 - 1) if (k % AB2 + AB2) % 2 == 0 else Ac2(t1, 2 * t, l, k // AB2 - 1) - Ac2(t1, 2 * t + 1, l, k // AB2 - 1)) for t in range(AB2)))
                if 0 < nc(j, 2, l) and k < (nc(j, 2, l) + 1) * (AB3 * AB2) else 0)
    def Ac0(l: Nat, k: Nat) -> Real:
        return (sum(ip(AB1, k % AB1, t) * (Ac1(2 * t, l, k // AB1) + Ac1(2 * t + 1, l, k // AB1) if (k % AB1) % 2 == 0 else Ac1(2 * t, l, k // AB1) - Ac1(2 * t + 1, l, k // AB1)) for t in range(AB1))
                + (0 if k < AB1 else sum(ip(AB1, k % AB1 + AB1, t) * (Ac1(2 * t, l, k // AB1 - 1) + Ac1(2 * t + 1, l, k // AB1 - 1) if (k % AB1 + AB1) % 2 == 0 else Ac1(2 * t, l, k // AB1 - 1) - Ac1(2 * t + 1, l, k // AB1 - 1)) for t in range(AB1)))
                if 0 < nc(j, 2, l) and k < (nc(j, 2, l) + 1) * (AB3 * AB2 * AB1) else 0)
    @table(plan(j, 2, 7), (plan(j, 2, 8) + 1) * (AB3 * AB2 * AB1))
    def Ac(l: Nat, k: Nat) -> Real:
        return Ac0(l, k) / (ipden(AB3) * ipden(AB2) * ipden(AB1))
    def Aout(k: Nat, l: Nat) -> Real:
        return Ac(l, k) if 0 < nc(j, 2, l) and k < (nc(j, 2, l) + 1) * (AB3 * AB2 * AB1) else 0
    Adrop = sum(0 if l1 + l2 < L and K1 < na(j, 2, v, l1) and K2 < nb(j, 2, v, l2) and K1 + K2 < nc(j, 2, l1 + l2) else Aan(v, l1, K1) * Abn(v, l2, K2)
                for v in range(1) for l1 in range(L) for l2 in range(L) for K1 in range(span(j) // (AB3 * AB2 * AB1) + 1) for K2 in range(span(j) // (AB3 * AB2 * AB1) + 1))
    BB1 = plan(j, 3, 0)
    BB2 = plan(j, 3, 1)
    BB3 = plan(j, 3, 2)
    def Ba(v: Nat, k: Nat, l: Nat) -> Real:
        return nu(j, k, l)
    @table(1, L, span(j) // (BB3 * BB2 * BB1) + 1)
    def Ban(v: Nat, l: Nat, K: Nat) -> Real:
        return sum(abs(Ba(v, K * (BB3 * BB2 * BB1) + i, l)) for i in range((BB3 * BB2 * BB1)))
    @table(1, plan(j, 3, 3), plan(j, 3, 4) * (BB3 * BB2 * BB1))
    def Ba0(v: Nat, l: Nat, K: Nat) -> Real:
        return Ba(v, K, l)
    @table(2 * BB1, 1, plan(j, 3, 3), plan(j, 3, 4) * (BB3 * BB2))
    def Ba1(t1: Nat, v: Nat, l: Nat, K: Nat) -> Real:
        return sum(ev(BB1, t1, i) * Ba0(v, l, K * BB1 + i) for i in range(BB1)) if K < na(j, 3, v, l) * (BB3 * BB2) else 0
    @table(2 * BB1, 2 * BB2, 1, plan(j, 3, 3), plan(j, 3, 4) * BB3)
    def Ba2(t1: Nat, t2: Nat, v: Nat, l: Nat, K: Nat) -> Real:
        return sum(ev(BB2, t2, i) * Ba1(t1, v, l, K * BB2 + i) for i in range(BB2)) if K < na(j, 3, v, l) * BB3 else 0
    @table(2 * BB1, 2 * BB2, 2 * BB3, 1, plan(j, 3, 3), plan(j, 3, 4) * 1)
    def Ba3(t1: Nat, t2: Nat, t3: Nat, v: Nat, l: Nat, K: Nat) -> Real:
        return sum(ev(BB3, t3, i) * Ba2(t1, t2, v, l, K * BB3 + i) for i in range(BB3)) if K < na(j, 3, v, l) * 1 else 0
    def Bb(v: Nat, k: Nat, l: Nat) -> Real:
        return base(j, 8, k, l)
    @table(1, L, span(j) // (BB3 * BB2 * BB1) + 1)
    def Bbn(v: Nat, l: Nat, K: Nat) -> Real:
        return sum(abs(Bb(v, K * (BB3 * BB2 * BB1) + i, l)) for i in range((BB3 * BB2 * BB1)))
    @table(1, plan(j, 3, 5), plan(j, 3, 6) * (BB3 * BB2 * BB1))
    def Bb0(v: Nat, l: Nat, K: Nat) -> Real:
        return Bb(v, K, l)
    @table(2 * BB1, 1, plan(j, 3, 5), plan(j, 3, 6) * (BB3 * BB2))
    def Bb1(t1: Nat, v: Nat, l: Nat, K: Nat) -> Real:
        return sum(ev(BB1, t1, i) * Bb0(v, l, K * BB1 + i) for i in range(BB1)) if K < nb(j, 3, v, l) * (BB3 * BB2) else 0
    @table(2 * BB1, 2 * BB2, 1, plan(j, 3, 5), plan(j, 3, 6) * BB3)
    def Bb2(t1: Nat, t2: Nat, v: Nat, l: Nat, K: Nat) -> Real:
        return sum(ev(BB2, t2, i) * Bb1(t1, v, l, K * BB2 + i) for i in range(BB2)) if K < nb(j, 3, v, l) * BB3 else 0
    @table(2 * BB1, 2 * BB2, 2 * BB3, 1, plan(j, 3, 5), plan(j, 3, 6) * 1)
    def Bb3(t1: Nat, t2: Nat, t3: Nat, v: Nat, l: Nat, K: Nat) -> Real:
        return sum(ev(BB3, t3, i) * Bb2(t1, t2, v, l, K * BB3 + i) for i in range(BB3)) if K < nb(j, 3, v, l) * 1 else 0
    @table(2 * BB1, 2 * BB2, 2 * BB3, plan(j, 3, 7), plan(j, 3, 8) + 1)
    def Bc3(t1: Nat, t2: Nat, t3: Nat, l: Nat, K: Nat) -> Real:
        return sum(Ba3(t1, t2, t3, v, l1, (K + 1 - nb(j, 3, v, l - l1)) + i) * Bb3(t1, t2, t3, v, l - l1, K - ((K + 1 - nb(j, 3, v, l - l1)) + i))
                   for v in range(1) for l1 in range(l + 1) for i in range(min(K + 1, na(j, 3, v, l1)) - (K + 1 - nb(j, 3, v, l - l1)))) if K < nc(j, 3, l) else 0
    @table(2 * BB1, 2 * BB2, plan(j, 3, 7), (plan(j, 3, 8) + 1) * BB3)
    def Bc2(t1: Nat, t2: Nat, l: Nat, k: Nat) -> Real:
        return (sum(ip(BB3, k % BB3, t) * (Bc3(t1, t2, 2 * t, l, k // BB3) + Bc3(t1, t2, 2 * t + 1, l, k // BB3) if (k % BB3) % 2 == 0 else Bc3(t1, t2, 2 * t, l, k // BB3) - Bc3(t1, t2, 2 * t + 1, l, k // BB3)) for t in range(BB3))
                + (0 if k < BB3 else sum(ip(BB3, k % BB3 + BB3, t) * (Bc3(t1, t2, 2 * t, l, k // BB3 - 1) + Bc3(t1, t2, 2 * t + 1, l, k // BB3 - 1) if (k % BB3 + BB3) % 2 == 0 else Bc3(t1, t2, 2 * t, l, k // BB3 - 1) - Bc3(t1, t2, 2 * t + 1, l, k // BB3 - 1)) for t in range(BB3)))
                if 0 < nc(j, 3, l) and k < (nc(j, 3, l) + 1) * BB3 else 0)
    @table(2 * BB1, plan(j, 3, 7), (plan(j, 3, 8) + 1) * (BB3 * BB2))
    def Bc1(t1: Nat, l: Nat, k: Nat) -> Real:
        return (sum(ip(BB2, k % BB2, t) * (Bc2(t1, 2 * t, l, k // BB2) + Bc2(t1, 2 * t + 1, l, k // BB2) if (k % BB2) % 2 == 0 else Bc2(t1, 2 * t, l, k // BB2) - Bc2(t1, 2 * t + 1, l, k // BB2)) for t in range(BB2))
                + (0 if k < BB2 else sum(ip(BB2, k % BB2 + BB2, t) * (Bc2(t1, 2 * t, l, k // BB2 - 1) + Bc2(t1, 2 * t + 1, l, k // BB2 - 1) if (k % BB2 + BB2) % 2 == 0 else Bc2(t1, 2 * t, l, k // BB2 - 1) - Bc2(t1, 2 * t + 1, l, k // BB2 - 1)) for t in range(BB2)))
                if 0 < nc(j, 3, l) and k < (nc(j, 3, l) + 1) * (BB3 * BB2) else 0)
    def Bc0(l: Nat, k: Nat) -> Real:
        return (sum(ip(BB1, k % BB1, t) * (Bc1(2 * t, l, k // BB1) + Bc1(2 * t + 1, l, k // BB1) if (k % BB1) % 2 == 0 else Bc1(2 * t, l, k // BB1) - Bc1(2 * t + 1, l, k // BB1)) for t in range(BB1))
                + (0 if k < BB1 else sum(ip(BB1, k % BB1 + BB1, t) * (Bc1(2 * t, l, k // BB1 - 1) + Bc1(2 * t + 1, l, k // BB1 - 1) if (k % BB1 + BB1) % 2 == 0 else Bc1(2 * t, l, k // BB1 - 1) - Bc1(2 * t + 1, l, k // BB1 - 1)) for t in range(BB1)))
                if 0 < nc(j, 3, l) and k < (nc(j, 3, l) + 1) * (BB3 * BB2 * BB1) else 0)
    @table(plan(j, 3, 7), (plan(j, 3, 8) + 1) * (BB3 * BB2 * BB1))
    def Bc(l: Nat, k: Nat) -> Real:
        return Bc0(l, k) / (ipden(BB3) * ipden(BB2) * ipden(BB1))
    def Bout(k: Nat, l: Nat) -> Real:
        return Bc(l, k) if 0 < nc(j, 3, l) and k < (nc(j, 3, l) + 1) * (BB3 * BB2 * BB1) else 0
    Bdrop = sum(0 if l1 + l2 < L and K1 < na(j, 3, v, l1) and K2 < nb(j, 3, v, l2) and K1 + K2 < nc(j, 3, l1 + l2) else Ban(v, l1, K1) * Bbn(v, l2, K2)
                for v in range(1) for l1 in range(L) for l2 in range(L) for K1 in range(span(j) // (BB3 * BB2 * BB1) + 1) for K2 in range(span(j) // (BB3 * BB2 * BB1) + 1))
    def rawc(k: Nat, l: Nat) -> Real:
        return -(Uu(j, k, l) + real(k + 1) * Pc(j, k + 1, l) + Aout(k, l))
    def raws(k: Nat, l: Nat) -> Real:
        return sum(cN(j, i) * (UVz(j, k - i, l) + Bout(k - i, l)) for i in range(min(k + 1, 2))) - real(k + 1) * Ps(j, k + 1, l)
    def rc(k: Nat, l: Nat) -> Real:
        return 0 if l < L0 else sum(rawc(k, i) for i in range(L0 + 1)) if l == L0 else rawc(k, l)
    def rs(k: Nat, l: Nat) -> Real:
        return 0 if l < L0 else sum(raws(k, i) for i in range(L0 + 1)) if l == L0 else raws(k, l)
    def left(v: Nat, k: Nat, l: Nat) -> Real:
        return -base(j, 7, k, l) if v == 0 else sn(j, k, l) if v == 1 else -om(j, k, l)
    def right(v: Nat, k: Nat, l: Nat) -> Real:
        return rc(k, l) if v == 0 else rs(k, l) if v == 1 else om(j, k, l)
    EB1 = plan(j, 4, 0)
    EB2 = plan(j, 4, 1)
    EB3 = plan(j, 4, 2)
    def Ea(v: Nat, k: Nat, l: Nat) -> Real:
        return left(v // 2, 2 * k + v % 2, l)
    @table(6, L, span(j) // (EB3 * EB2 * EB1) + 1)
    def Ean(v: Nat, l: Nat, K: Nat) -> Real:
        return sum(abs(Ea(v, K * (EB3 * EB2 * EB1) + i, l)) for i in range((EB3 * EB2 * EB1)))
    @table(6, plan(j, 4, 3), plan(j, 4, 4) * (EB3 * EB2 * EB1))
    def Ea0(v: Nat, l: Nat, K: Nat) -> Real:
        return Ea(v, K, l)
    @table(2 * EB1, 6, plan(j, 4, 3), plan(j, 4, 4) * (EB3 * EB2))
    def Ea1(t1: Nat, v: Nat, l: Nat, K: Nat) -> Real:
        return sum(ev(EB1, t1, i) * Ea0(v, l, K * EB1 + i) for i in range(EB1)) if K < na(j, 4, v, l) * (EB3 * EB2) else 0
    @table(2 * EB1, 2 * EB2, 6, plan(j, 4, 3), plan(j, 4, 4) * EB3)
    def Ea2(t1: Nat, t2: Nat, v: Nat, l: Nat, K: Nat) -> Real:
        return sum(ev(EB2, t2, i) * Ea1(t1, v, l, K * EB2 + i) for i in range(EB2)) if K < na(j, 4, v, l) * EB3 else 0
    @table(2 * EB1, 2 * EB2, 2 * EB3, 6, plan(j, 4, 3), plan(j, 4, 4) * 1)
    def Ea3(t1: Nat, t2: Nat, t3: Nat, v: Nat, l: Nat, K: Nat) -> Real:
        return sum(ev(EB3, t3, i) * Ea2(t1, t2, v, l, K * EB3 + i) for i in range(EB3)) if K < na(j, 4, v, l) * 1 else 0
    def Eb(v: Nat, k: Nat, l: Nat) -> Real:
        return 0 if 2 * k < v % 2 else right(v // 2, 2 * k - v % 2, l)
    @table(6, L, span(j) // (EB3 * EB2 * EB1) + 1)
    def Ebn(v: Nat, l: Nat, K: Nat) -> Real:
        return sum(abs(Eb(v, K * (EB3 * EB2 * EB1) + i, l)) for i in range((EB3 * EB2 * EB1)))
    @table(6, plan(j, 4, 5), plan(j, 4, 6) * (EB3 * EB2 * EB1))
    def Eb0(v: Nat, l: Nat, K: Nat) -> Real:
        return Eb(v, K, l)
    @table(2 * EB1, 6, plan(j, 4, 5), plan(j, 4, 6) * (EB3 * EB2))
    def Eb1(t1: Nat, v: Nat, l: Nat, K: Nat) -> Real:
        return sum(ev(EB1, t1, i) * Eb0(v, l, K * EB1 + i) for i in range(EB1)) if K < nb(j, 4, v, l) * (EB3 * EB2) else 0
    @table(2 * EB1, 2 * EB2, 6, plan(j, 4, 5), plan(j, 4, 6) * EB3)
    def Eb2(t1: Nat, t2: Nat, v: Nat, l: Nat, K: Nat) -> Real:
        return sum(ev(EB2, t2, i) * Eb1(t1, v, l, K * EB2 + i) for i in range(EB2)) if K < nb(j, 4, v, l) * EB3 else 0
    @table(2 * EB1, 2 * EB2, 2 * EB3, 6, plan(j, 4, 5), plan(j, 4, 6) * 1)
    def Eb3(t1: Nat, t2: Nat, t3: Nat, v: Nat, l: Nat, K: Nat) -> Real:
        return sum(ev(EB3, t3, i) * Eb2(t1, t2, v, l, K * EB3 + i) for i in range(EB3)) if K < nb(j, 4, v, l) * 1 else 0
    @table(2 * EB1, 2 * EB2, 2 * EB3, plan(j, 4, 7), plan(j, 4, 8) + 1)
    def Ec3(t1: Nat, t2: Nat, t3: Nat, l: Nat, K: Nat) -> Real:
        return sum(Ea3(t1, t2, t3, v, l1, (K + 1 - nb(j, 4, v, l - l1)) + i) * Eb3(t1, t2, t3, v, l - l1, K - ((K + 1 - nb(j, 4, v, l - l1)) + i))
                   for v in range(6) for l1 in range(l + 1) for i in range(min(K + 1, na(j, 4, v, l1)) - (K + 1 - nb(j, 4, v, l - l1)))) if K < nc(j, 4, l) else 0
    @table(2 * EB1, 2 * EB2, plan(j, 4, 7), (plan(j, 4, 8) + 1) * EB3)
    def Ec2(t1: Nat, t2: Nat, l: Nat, k: Nat) -> Real:
        return (sum(ip(EB3, k % EB3, t) * (Ec3(t1, t2, 2 * t, l, k // EB3) + Ec3(t1, t2, 2 * t + 1, l, k // EB3) if (k % EB3) % 2 == 0 else Ec3(t1, t2, 2 * t, l, k // EB3) - Ec3(t1, t2, 2 * t + 1, l, k // EB3)) for t in range(EB3))
                + (0 if k < EB3 else sum(ip(EB3, k % EB3 + EB3, t) * (Ec3(t1, t2, 2 * t, l, k // EB3 - 1) + Ec3(t1, t2, 2 * t + 1, l, k // EB3 - 1) if (k % EB3 + EB3) % 2 == 0 else Ec3(t1, t2, 2 * t, l, k // EB3 - 1) - Ec3(t1, t2, 2 * t + 1, l, k // EB3 - 1)) for t in range(EB3)))
                if 0 < nc(j, 4, l) and k < (nc(j, 4, l) + 1) * EB3 else 0)
    @table(2 * EB1, plan(j, 4, 7), (plan(j, 4, 8) + 1) * (EB3 * EB2))
    def Ec1(t1: Nat, l: Nat, k: Nat) -> Real:
        return (sum(ip(EB2, k % EB2, t) * (Ec2(t1, 2 * t, l, k // EB2) + Ec2(t1, 2 * t + 1, l, k // EB2) if (k % EB2) % 2 == 0 else Ec2(t1, 2 * t, l, k // EB2) - Ec2(t1, 2 * t + 1, l, k // EB2)) for t in range(EB2))
                + (0 if k < EB2 else sum(ip(EB2, k % EB2 + EB2, t) * (Ec2(t1, 2 * t, l, k // EB2 - 1) + Ec2(t1, 2 * t + 1, l, k // EB2 - 1) if (k % EB2 + EB2) % 2 == 0 else Ec2(t1, 2 * t, l, k // EB2 - 1) - Ec2(t1, 2 * t + 1, l, k // EB2 - 1)) for t in range(EB2)))
                if 0 < nc(j, 4, l) and k < (nc(j, 4, l) + 1) * (EB3 * EB2) else 0)
    def Ec0(l: Nat, k: Nat) -> Real:
        return (sum(ip(EB1, k % EB1, t) * (Ec1(2 * t, l, k // EB1) + Ec1(2 * t + 1, l, k // EB1) if (k % EB1) % 2 == 0 else Ec1(2 * t, l, k // EB1) - Ec1(2 * t + 1, l, k // EB1)) for t in range(EB1))
                + (0 if k < EB1 else sum(ip(EB1, k % EB1 + EB1, t) * (Ec1(2 * t, l, k // EB1 - 1) + Ec1(2 * t + 1, l, k // EB1 - 1) if (k % EB1 + EB1) % 2 == 0 else Ec1(2 * t, l, k // EB1 - 1) - Ec1(2 * t + 1, l, k // EB1 - 1)) for t in range(EB1)))
                if 0 < nc(j, 4, l) and k < (nc(j, 4, l) + 1) * (EB3 * EB2 * EB1) else 0)
    @table(plan(j, 4, 7), (plan(j, 4, 8) + 1) * (EB3 * EB2 * EB1))
    def Ec(l: Nat, k: Nat) -> Real:
        return Ec0(l, k) / (ipden(EB3) * ipden(EB2) * ipden(EB1))
    def Eout(k: Nat, l: Nat) -> Real:
        return Ec(l, k) if 0 < nc(j, 4, l) and k < (nc(j, 4, l) + 1) * (EB3 * EB2 * EB1) else 0
    Edrop = sum(0 if l1 + l2 < L and K1 < na(j, 4, v, l1) and K2 < nb(j, 4, v, l2) and K1 + K2 < nc(j, 4, l1 + l2) else Ean(v, l1, K1) * Ebn(v, l2, K2)
                for v in range(6) for l1 in range(L) for l2 in range(L) for K1 in range(span(j) // (EB3 * EB2 * EB1) + 1) for K2 in range(span(j) // (EB3 * EB2 * EB1) + 1))
    @table(span(j) // 16 + 1, L)
    def numer(g: Nat, l: Nat) -> Real:
        return sum(2 * common(g) / real(2 * (g * 16 + i) + 1)
                   * (Eout(g * 16 + i, l) + (rc(2 * (g * 16 + i), l) + Uu(j, 2 * (g * 16 + i), l))) for i in range(16))
    @table(span(j) // 16 + 1, L)
    def quot(g: Nat, l: Nat) -> Real:
        inv = recip(common(g))
        rest0 = numer(g, 0) if 0 <= l and l < 5 else 0
        limb0 = rounded(rest0 * inv, common(g) * inv, 0)
        rest1 = rest0 - common(g) * limb0 + numer(g, 1) if 1 <= l and l < 5 else 0
        limb1 = rounded(rest1 * inv, common(g) * inv, 1)
        rest2 = rest1 - common(g) * limb1 + numer(g, 2) if 2 <= l and l < 5 else 0
        limb2 = rounded(rest2 * inv, common(g) * inv, 2)
        rest3 = rest2 - common(g) * limb2 + numer(g, 3) if 3 <= l and l < 5 else 0
        limb3 = rounded(rest3 * inv, common(g) * inv, 3)
        rest4 = rest3 - common(g) * limb3 + numer(g, 4) if 4 <= l and l < 5 else 0
        limb4 = rounded(rest4 * inv, common(g) * inv, 4)
        return limb0 if l == 0 else limb1 if l == 1 else limb2 if l == 2 else limb3 if l == 3 else limb4 if l == 4 else 0
    return 1 if (show(sum(abs(sum(rc(k, l) for l in range(L))) for k in range(span(j))) + Adrop) <= eps
                 and show(sum(abs(sum(rs(k, l) for l in range(L))) for k in range(span(j))) + (p(j) + q(j)) * Bdrop) <= eps
                 and show(abs(sum(sum(quot(g, l) for g in range(span(j) // 16 + 1)) - dl(j) * number(j, l)
                                  + (boundary(j, 1, 0, l) + boundary(j, 1, 1, l) - boundary(j, 0, 0, l) - boundary(j, 0, 1, l)) for l in range(L))
                              + sum(sum(numer(g, l) - common(g) * quot(g, l) for l in range(L)) / common(g) for g in range(span(j) // 16 + 1)))
                          + 2 * (Edrop + 2 * Adrop + 2 * ((p(j) + q(j)) * Bdrop))) <= eps ** 2) else 0

# Loops of fewer than eight steps, so that one piece at a time is in memory.
assert all(J <= 7 * a + b or action(7 * a + b) == 1 for a in range(J // 7 + 1) for b in range(7))
```

The certificate's arrays, by value or by size: knot: 16; bend: 15; cert: 15 × 3 × 9; nodecert: 16 × 2; finer = [0, 0, 1, 1, 2, 2, 3, 5, 6, 7, 9, 10, 12, 13, 15]; signs: 169; digits: 169 × 12 × 78; ipsign: 17 × 32 × 16; ipdigits: 17 × 32 × 16 × 2; bigsign: 96 × 48; bigdigits: 96 × 48 × 7; cut = [8256, 8160, 8016, 8352, 8208, 8304, 8304, 8112, 8112, 8112, 8112, 8064, 8064, 7968, 8928]; tailstart = [0, 6272, 12652, 18980, 25348, 31668, 37968, 44396, 50720, 57036, 63372, 69804, 76292, 82768, 89572]; tailsize: 92448; terms = [9824, 9755, 9598, 9944, 9788, 9879, 9911, 9693, 9691, 9696, 9720, 9686, 9683, 9669, 9647]; rowpiece: 11637; origin: 15; limbs = [4, 4, 4, 4, 4, 4, 4, 4, 5, 5, 5, 5, 5, 5, 6]; active: 15 × 12; support: 15 × 11 × 12; blocks: 15 × 4 × 12; plan: 15 × 5 × 10; na: 15 × 5 × 6 × 8; nb: 15 × 5 × 6 × 8; nc: 15 × 5 × 8; tailwords: 4594658.

The calls to `show` printed:

```text
[9.509493717344754821461303e-5895 +/- 1.47e-5920]
[7.637642330985150394892861e-5894 +/- 4.71e-5919]
[1.010042600580814374398439e-5895 +/- 3.93e-5922]
0
[2.793098023025860403946379e-5895 +/- 4.57e-5920]
[1.742818857381754498455943e-5891 +/- 3.72e-5916]
[1.804141662887231276088286e-5890 +/- 3.58e-5915]
0
[2.026893050708595747362655e-5890 +/- 2.08e-5915]
[3.082818823985032754705639e-5894 +/- 1.94e-5920]
[5.397199139707603183499177e-5896 +/- 1.78e-5921]
[1.159487267527064862509232e-5893 +/- 2.30e-5918]
[4.575215565137104926768475e-5895 +/- 3.69e-5920]
[7.624728168954940680062932e-5890 +/- 4.39e-5915]
[1.712929863479496878089752e-5893 +/- 1.55e-5918]
[9.756613340943065173850219e-5890 +/- 4.84e-5915]
[3.285464614491859334132368e-5894 +/- 2.03e-5919]
[9.738737975135607218510071e-5892 +/- 4.43e-5917]
[3.501121699074274232157769e-5894 +/- 9.49e-5920]
[1.884773472879459290603053e-5889 +/- 1.19e-5914]
…
[2.186979612202941484837533e-5881 +/- 1.75e-5907]
[4.147822240288510941247413e-11772 +/- 1.15e-11797]
[5.547442045506360270301388e-5878 +/- 3.70e-5905]
[3.571401863510721845400576e-5878 +/- 4.44e-5904]
[1.314486455605735477160287e-11766 +/- 6.34e-11792]
[3.617521277780723678336211e-5877 +/- 5.99e-5903]
[1.474210119725985786598430e-5877 +/- 3.02e-5902]
[6.850756522370505878507340e-11766 +/- 6.92e-11792]
[1.842960011275997257097716e-5875 +/- 2.33e-5900]
[7.195067999102762659020625e-5876 +/- 8.76e-5902]
[2.571090788665942366190864e-11763 +/- 4.92e-11788]
[1.455414120682838038511597e-5874 +/- 3.80e-5899]
[5.283656540617635905509338e-5875 +/- 4.92e-5900]
[1.886288901722449996514541e-11762 +/- 3.25e-11787]
[4.090651097285159624280959e-5875 +/- 1.75e-5901]
[9.393595373381897525081198e-5878 +/- 1.70e-5904]
[1.599771757185955412252224e-11764 +/- 2.82e-11789]
[1.836216595556163640022894e-5879 +/- 1.02e-5904]
[3.735066826185171434546123e-5881 +/- 2.07e-5906]
[3.014634483832067021515639e-11777 +/- 3.83e-11802]
```

## Proof

Comments that start with `-->` or `/->` are Lean's own output: what is new in the first goal and its hypotheses before the next tactic, apart from very long entries. In them, … is a subterm that hasn't changed since that goal or hypothesis was last shown.

```lean
/-! ## The energy inside a radius, and the gluing of smooth profiles -/

noncomputable section
namespace Sk
open Set Real

def Lag (r f f' : ℝ) : ℝ :=
  r ^ 2 * f' ^ 2 + 2 * (1 + f' ^ 2) * sin f ^ 2 + sin f ^ 4 / r ^ 2 + 2 * pionMass ^ 2 * r ^ 2 * (1 - cos f)

def Good (f : ℝ → ℝ) : Prop := ContDiff ℝ (⊤ : ℕ∞) f ∧ f 0 = π

def Lf (f : ℝ → ℝ) (r : ℝ) : ℝ := Lag r (f r) (deriv f r)

def En (f : ℝ → ℝ) (r : ℝ) : ℝ := ∫ t in (0 : ℝ)..r, Lf f t

lemma Lag_nonneg (r f f' : ℝ) : 0 ≤ Lag r f f' := by
  have := sub_nonneg.2 (cos_le_one f)
  --> this : 0 ≤ 1 - cos f
  unfold Lag; /-> ⊢ 0 ≤ r ^ 2 * f' ^ 2 + 2 * (1 + f' ^ 2) * sin f ^ 2 + sin f ^ 4 / r ^ 2 + 2 * pionMass ^ 2 * r ^ 2 * (1 - cos f) -/ positivity

lemma smooth_deriv {f : ℝ → ℝ} (h : ContDiff ℝ (⊤ : ℕ∞) f) (r : ℝ) : HasDerivAt f (deriv f r) r :=
  (h.differentiable (by simp) r).hasDerivAt

lemma dslope_cont {f : ℝ → ℝ} (h : ContDiff ℝ (⊤ : ℕ∞) f) (a : ℝ) : Continuous (dslope f a) := by
  rw [← continuousOn_univ, continuousOn_dslope Filter.univ_mem]
  --> ⊢ ContinuousOn f univ ∧ DifferentiableAt ℝ f a
  exact ⟨h.continuous.continuousOn, (smooth_deriv h a).differentiableAt⟩

lemma Good.cont {f} (h : Good f) : Continuous (Lf f) := by
  have h1 := h.1.continuous
  --> h1 : Continuous f
  have h2 := h.1.continuous_deriv (by simp)
  --> h2 : Continuous (deriv f)
  have h3 := dslope_cont h.1.sin 0
  --> h3 : Continuous (dslope (fun x => sin (f x)) 0)
  have e : ∀ r, sin (f r) ^ 4 / r ^ 2 = sin (f r) ^ 2 * dslope (fun r => sin (f r)) 0 r ^ 2 := by
    intro r
    --> r : ℝ
    by_cases hr : r = 0
    --> hr : r = 0
    · simp [hr, h.2]
    --> hr : ¬r = 0
    · rw [dslope_of_ne _ hr, slope_def_field, h.2, sin_pi]; /-> ⊢ sin (f r) ^ 4 / r ^ 2 = sin (f r) ^ 2 * ((sin (f r) - 0) / (r - 0)) ^ 2 -/ ring
  unfold Lf Lag
  --> ⊢ Continuous fun r => r ^ 2 * deriv f r ^ 2 + 2 * (1 + deriv f r ^ 2) * sin (f r) ^ 2 + sin (f r) ^ 4 / r ^ 2 + 2 * pionMass ^ 2 * r ^ 2 * (1 - cos (f r))
  simp only [e]
  --> ⊢ Continuous fun r => … + sin (f r) ^ 2 * dslope (fun r => sin (f r)) 0 r ^ 2 + …
  fun_prop

lemma Good.en {f} (h : Good f) (r : ℝ) : HasDerivAt (En f) (Lf f r) r :=
  (h.cont.integral_hasStrictDerivAt 0 r).hasDerivAt

lemma Good.enc {f} (h : Good f) : Continuous (En f) :=
  continuous_iff_continuousAt.2 fun r => (h.en r).continuousAt

lemma mvt {g : ℝ → ℝ} {a b K : ℝ} (hab : a ≤ b) (hc : ContinuousOn g (Icc a b))
    (h : ∀ x ∈ Ioo a b, ∃ g', HasDerivWithinAt g g' (Ioi x) x ∧ g' ≤ K) : g b - g a ≤ (b - a) * K := by
  choose! g' h1 h2 using h
  --> g' : ℝ → ℝ;  h1 : ∀ x ∈ Ioo a b, HasDerivWithinAt g (g' x) (Ioi x) x;  h2 : ∀ x ∈ Ioo a b, g' x ≤ K
  simpa using intervalIntegral.sub_le_integral_of_hasDeriv_right_of_le (φ := fun _ => K) hab hc h1
    continuous_const.integrableOn_Icc h2

lemma deriv_right {h g : ℝ → ℝ} {a r g' : ℝ} (e : ∀ r, a ≤ r → h r = g r) (hr : a < r) (hg : HasDerivAt g g' r) :
    deriv h r = g' :=
  (hg.congr_of_eventuallyEq (Filter.eventually_of_mem (Ici_mem_nhds hr) e)).deriv

/-- There are profiles that reach the value `φ` at the radius `r` with an energy of hardly more than `e`. -/
def Reach (r φ e : ℝ) : Prop := ∀ η > 0, ∃ f, Good f ∧ f r = φ ∧ En f r ≤ e + η

lemma Reach.zero {φ e} (h : Reach 0 φ e) : φ = π := by
  obtain ⟨f, hf, h1, -⟩ := h 1 one_pos
  --> f : ℝ → ℝ;  hf : Good f;  h1 : f 0 = φ
  rw [← h1, hf.2]

lemma Reach.glue {a e : ℝ} {g : ℝ → ℝ} (H : Reach a (g a) e) (ha : 0 ≤ a) (hg : ContDiff ℝ (⊤ : ℕ∞) g) {η : ℝ}
    (hη : 0 < η) : ∃ h, Good h ∧ (∀ r, a ≤ r → h r = g r) ∧ En h a ≤ e + η := by
  obtain ⟨f, hf, hfa, hE⟩ := H (η / 2) (by positivity)
  --> f : ℝ → ℝ;  hf : Good f;  hfa : f a = g a;  hE : En f a ≤ e + η / 2
  rcases ha.eq_or_lt with rfl | ha
  --> H : Reach 0 (g 0) e;  ha : 0 ≤ 0;  hfa : f 0 = g 0;  hE : En f 0 ≤ e + η / 2
  --> ⊢ ∃ h, Good h ∧ (∀ (r : ℝ), 0 ≤ r → h r = g r) ∧ En h 0 ≤ e + η
  · refine ⟨g, ⟨hg, H.zero⟩, fun _ _ => rfl, ?_⟩
    --> ⊢ En g 0 ≤ e + η
    simp only [En, intervalIntegral.integral_same] at hE ⊢; /-> hE : 0 ≤ e + η / 2  ⊢ 0 ≤ e + η -/ linarith
  --> ha : 0 < a
  have hχ : ContDiff ℝ (⊤ : ℕ∞) smoothTransition := smoothTransition.contDiff
  have c0 := hf.1
  --> c0 : ContDiff ℝ (↑⊤) f
  have c1 := hf.1.continuous
  --> c1 : Continuous f
  have c2 := hf.1.continuous_deriv (by simp)
  --> c2 : Continuous (deriv f)
  have c3 := hg.continuous
  --> c3 : Continuous g
  have c4 := hg.continuous_deriv (by simp)
  --> c4 : Continuous (deriv g)
  have c5 := hχ.continuous
  --> c5 : Continuous smoothTransition
  have c6 := hχ.continuous_deriv (by simp)
  --> c6 : Continuous (deriv smoothTransition)
  have c7 := dslope_cont (hg.sub hf.1) a
  --> c7 : Continuous (dslope (fun x => g x - f x) a)
  obtain ⟨M, hM⟩ := ((isCompact_Icc (a := a / 2) (b := a)).prod (isCompact_Icc (a := (0 : ℝ)) (b := 1))).exists_bound_of_continuousOn
    (f := fun y : ℝ × ℝ => Lag y.1 (f y.1 + smoothTransition y.2 * (g y.1 - f y.1))
      (deriv f y.1 + deriv smoothTransition y.2 * (y.2 - 1) * dslope (fun r => g r - f r) a y.1
        + smoothTransition y.2 * (deriv g y.1 - deriv f y.1))) (by
      --> ⊢ ContinuousOn (fun y => Lag y.1 (f y.1 + y.2.smoothTransition * (g y.1 - f y.1)) (deriv f y.1 + deriv smoothTransition y.2 * (y.2 - 1) * dslope (fun r => g r - f r) a y.1 + y.2.smoothTransition * (deriv g y.1 - deriv f y.1))) (Icc (a / 2) a ×ˢ Icc 0 1)
      intro y hy
      --> y : ℝ × ℝ;  hy : y ∈ Icc (a / 2) a ×ˢ Icc 0 1  ⊢ ContinuousWithinAt … (Icc (a / 2) a ×ˢ Icc 0 1) y
      have : y.1 ^ 2 ≠ 0 := by have := hy.1.1; have : 0 < y.1 := by linarith
                               positivity
      apply ContinuousAt.continuousWithinAt
      --> ⊢ ContinuousAt … y
      unfold Lag
      --> ⊢ ContinuousAt (fun y => y.1 ^ 2 * … ^ 2 + 2 * (1 + (deriv f y.1 + deriv smoothTransition y.2 * (y.2 - 1) * dslope (fun r => g r - f r) a y.1 + y.2.smoothTransition * (deriv g y.1 - deriv f y.1)) ^ 2) * sin (f y.1 + y.2.smoothTransition * (g y.1 - f y.1)) ^ 2 + sin (f y.1 + y.2.smoothTransition * (g y.1 - f y.1)) ^ 4 / y.1 ^ 2 + 2 * pionMass ^ 2 * y.1 ^ 2 * (1 - cos (f y.1 + y.2.smoothTransition * (g y.1 - f y.1)))) y
      fun_prop (disch := exact this))
  --> M : ℝ
  --> hM : ∀ x ∈ Icc (a / 2) a ×ˢ Icc 0 1, ‖Lag x.1 (f x.1 + x.2.smoothTransition * (g x.1 - f x.1)) (deriv f x.1 + deriv smoothTransition x.2 * (x.2 - 1) * dslope (fun r => g r - f r) a x.1 + x.2.smoothTransition * (deriv g x.1 - deriv f x.1))‖ ≤ M
  obtain ⟨δ, d0, d1, d2⟩ : ∃ δ, 0 < δ ∧ δ ≤ a / 2 ∧ δ * M ≤ η / 2 := by
    refine ⟨min (a / 2) (η / 2 / (|M| + 1)), by positivity, min_le_left _ _, ?_⟩
    --> ⊢ min (a / 2) (η / 2 / (|M| + 1)) * M ≤ η / 2
    have := (le_div_iff₀ (by positivity)).1 (min_le_right (a / 2) (η / 2 / (|M| + 1)))
    --> this : min (a / 2) (η / 2 / (|M| + 1)) * (|M| + 1) ≤ η / 2
    refine le_trans (mul_le_mul_of_nonneg_left ?_ (by positivity)) this
    --> ⊢ M ≤ |M| + 1
    linarith [le_abs_self M]
  set h : ℝ → ℝ := fun r => f r + smoothTransition ((r - a) / δ + 1) * (g r - f r) with hh
  have hl : ∀ r, r ≤ a - δ → h r = f r := by
    intro r hr
    --> r : ℝ;  hr : r ≤ a - δ
    have : (r - a) / δ ≤ -1 := by rw [div_le_iff₀ d0]; /-> ⊢ r - a ≤ -1 * δ -/ linarith
    simp [hh, smoothTransition.zero_of_nonpos (x := (r - a) / δ + 1) (by linarith)]
  have gh : Good h := ⟨by rw [hh]; fun_prop, by rw [hl 0 (by linarith), hf.2]⟩
  refine ⟨h, gh, fun r hr => ?_, ?_⟩
  --> r : ℝ;  hr : a ≤ r  ⊢ h r = g r
  · have : 0 ≤ (r - a) / δ := div_nonneg (by linarith) d0.le
    simp [hh, smoothTransition.one_of_one_le (x := (r - a) / δ + 1) (by linarith)]
  --> ⊢ En h a ≤ e + η
  have m1 := mvt (g := fun r => En h r - En f r) (a := 0) (b := a - δ) (K := 0) (by linarith)
    (gh.enc.sub hf.enc).continuousOn (fun r hr => ⟨_, ((gh.en r).sub (hf.en r)).hasDerivWithinAt, by
      --> r : ℝ;  hr : r ∈ Ioo 0 (a - δ)  ⊢ Lf h r - Lf f r ≤ 0
      have : deriv h r = deriv f r := Filter.EventuallyEq.deriv_eq (Filter.eventually_of_mem (Iic_mem_nhds hr.2) hl)
      simp [Lf, this, hl r hr.2.le]⟩)
  --> m1 : En h (a - δ) - En f (a - δ) - (En h 0 - En f 0) ≤ (a - δ - 0) * 0
  have m2 := mvt (g := fun r => En h r - En f r) (a := a - δ) (b := a) (K := M) (by linarith)
    (gh.enc.sub hf.enc).continuousOn (fun r hr => ⟨_, ((gh.en r).sub (hf.en r)).hasDerivWithinAt, by
      --> r : ℝ;  hr : r ∈ Ioo (a - δ) a  ⊢ Lf h r - Lf f r ≤ M
      have t1 : -1 ≤ (r - a) / δ := by rw [le_div_iff₀ d0]; /-> ⊢ -1 * δ ≤ r - a -/ linarith [hr.1]
      have t2 : (r - a) / δ ≤ 0 := by rw [div_le_iff₀ d0]; /-> ⊢ r - a ≤ 0 * δ -/ linarith [hr.2]
      have b := (le_abs_self _).trans (hM (r, (r - a) / δ + 1)
        ⟨⟨by linarith [hr.1], hr.2.le⟩, ⟨by dsimp only; linarith, by dsimp only; /-> ⊢ (r - a) / δ + 1 ≤ 1 -/ linarith⟩⟩)
      have D : HasDerivAt h _ r := (smooth_deriv c0 r).add (((smooth_deriv hχ _).comp r
        ((((hasDerivAt_id' r).sub_const a).div_const δ).add_const 1)).mul ((smooth_deriv hg r).sub (smooth_deriv c0 r)))
      --> D : HasDerivAt h (deriv f r + (deriv smoothTransition ((r - a) / δ + 1) * (1 / δ) * (g r - f r) + (smoothTransition ∘ fun x => (x - a) / δ + 1) r * (deriv g r - deriv f r))) r
      refine (sub_le_self _ (Lag_nonneg _ _ _)).trans (le_trans (le_of_eq ?_) b)
      rw [Lf, D.deriv]
      congr 1
      have := sub_ne_zero.2 hr.2.ne
      --> this : r - a ≠ 0  ⊢ (long)
      simp only [dslope_of_ne _ hr.2.ne, slope_def_field, hfa, Function.comp]
      --> ⊢ deriv f r + (deriv smoothTransition ((r - a) / δ + 1) * (1 / δ) * (g r - f r) + ((r - a) / δ + 1).smoothTransition * (deriv g r - deriv f r)) = deriv f r + deriv smoothTransition ((r - a) / δ + 1) * ((r - a) / δ + 1 - 1) * ((g r - f r - (g a - g a)) / (r - a)) + ((r - a) / δ + 1).smoothTransition * (deriv g r - deriv f r)
      field_simp
      --> ⊢ (r - a) * (deriv f r * δ + (deriv smoothTransition ((r - a + δ) / δ) * (g r - f r) + δ * ((r - a + δ) / δ).smoothTransition * (deriv g r - deriv f r))) = deriv f r * (r - a) * δ + deriv smoothTransition ((r - a + δ) / δ) * (r - a + δ - δ) * (g r - f r - g a * (1 - 1)) + (r - a) * δ * ((r - a + δ) / δ).smoothTransition * (deriv g r - deriv f r)
      ring⟩)
  --> m2 : En h a - En f a - (En h (a - δ) - En f (a - δ)) ≤ (a - (a - δ)) * M
  have z : ∀ f, En f 0 = 0 := fun f => by simp [En]
  simp only [z] at m1 m2
  --> m1 : En h (a - δ) - En f (a - δ) - (0 - 0) ≤ (a - δ - 0) * 0
  linarith

lemma integral_eq {f : ℝ → ℝ} {T : ℝ} (hT : 0 ≤ T) (h : ∀ r, T ≤ r → f r = 0) :
    ∫ r in Ioi 0, energyDensity r (f r) (deriv f r) = En f T / (3 * π) := by
  rw [En, intervalIntegral.integral_of_le hT, ← integral_div]
  --> ⊢ ∫ (r : ℝ) in Ioi 0, energyDensity r (f r) (deriv f r) = ∫ (a : ℝ) in Ioc 0 T, Lf f a / (3 * π) ∂volume
  refine setIntegral_eq_of_subset_of_forall_sdiff_eq_zero measurableSet_Ioi Ioc_subset_Ioi_self fun r hr => ?_
  --> r : ℝ;  hr : r ∈ Ioi 0 \ Ioc 0 T  ⊢ energyDensity r (f r) (deriv f r) = 0
  have : T < r := by by_contra c; /-> c : ¬T < r  ⊢ False -/ exact hr.2 ⟨hr.1, not_lt.1 c⟩
  simp [energyDensity, deriv_right h this (hasDerivAt_const r 0), h r this.le]

/-- Hardy's inequality, as a calibration outside the radius `R`. -/
lemma tail_lower {f : ℝ → ℝ} (hf : Good f) (hc : HasCompactSupport f) {R : ℝ} (hR : 0 ≤ R) :
    (En f R + 2 * R * (1 - cos (f R))) / (3 * π) ≤ ∫ r in Ioi 0, energyDensity r (f r) (deriv f r) := by
  obtain ⟨T, T0, hT⟩ := hc.exists_pos_le_norm
  --> T : ℝ;  T0 : 0 < T;  hT : ∀ (x : ℝ), T ≤ ‖x‖ → f x = 0
  have z : ∀ r, T + R ≤ r → f r = 0 := fun r hr => hT r (le_trans (by linarith) (le_abs_self r))
  rw [integral_eq (by positivity) z]
  --> ⊢ (En f R + 2 * R * (1 - cos (f R))) / (3 * π) ≤ En f (T + R) / (3 * π)
  gcongr
  --> ⊢ En f R + 2 * R * (1 - cos (f R)) ≤ En f (T + R)
  have D := fun r => ((hf.en r).fun_add (((hasDerivAt_id' r).const_mul 2).fun_mul ((smooth_deriv hf.1 r).cos.const_sub 1))).fun_neg
  --> D : ∀ (r : ℝ), HasDerivAt (fun i => -(En f i + 2 * i * (1 - cos (f i)))) (-(Lf f r + (2 * 1 * (1 - cos (f r)) + 2 * r * -(-sin (f r) * deriv f r)))) r
  have := mvt (a := R) (b := T + R) (K := 0) (by linarith) (fun r _ => (D r).continuousAt.continuousWithinAt)
    (fun r _ => ⟨_, (D r).hasDerivWithinAt, by
      --> r : ℝ;  x✝ : r ∈ Ioo R (T + R)
      --> ⊢ -(Lf f r + (2 * 1 * (1 - cos (f r)) + 2 * r * -(-sin (f r) * deriv f r))) ≤ 0
      have h := sub_nonneg.2 (cos_le_one (f r))
      --> h : 0 ≤ 1 - cos (f r)
      have : 0 ≤ (r * deriv f r + sin (f r)) ^ 2 + (1 + 2 * deriv f r ^ 2) * sin (f r) ^ 2 + sin (f r) ^ 4 / r ^ 2
        + 2 * (1 + pionMass ^ 2 * r ^ 2) * (1 - cos (f r)) := by positivity
      unfold Lf Lag; /-> ⊢ -(r ^ 2 * deriv f r ^ 2 + 2 * (1 + deriv f r ^ 2) * sin (f r) ^ 2 + sin (f r) ^ 4 / r ^ 2 + 2 * pionMass ^ 2 * r ^ 2 * (1 - cos (f r)) + …) ≤ 0 -/ linarith⟩)
  --> this : -(En f (T + R) + 2 * (T + R) * (1 - cos (f (T + R)))) - -(En f R + 2 * R * (1 - cos (f R))) ≤ (T + R - R) * 0
  simp only [z _ le_rfl, cos_zero] at this
  --> this : -(En f (T + R) + 2 * (T + R) * (1 - 1)) - -(En f R + 2 * R * (1 - cos (f R))) ≤ (T + R - R) * 0
  linarith

lemma tail_upper {R φ e B : ℝ} (H : Reach R φ e) (hR : 1 ≤ R)
    (hB : e + R * (φ ^ 2 * (9 + 4 * pionMass ^ 2 * R ^ 2)) < B * (3 * π)) : ¬Claim B := by
  intro hC
  --> hC : Claim B  ⊢ False
  obtain ⟨η, η0, hη⟩ : ∃ η > 0, e + R * (φ ^ 2 * (9 + 4 * pionMass ^ 2 * R ^ 2)) + η < B * (3 * π) :=
    ⟨_, half_pos (sub_pos.2 hB), by linarith⟩
  have R0 : 0 < R := by linarith
  have H2 : Reach (2 * R) 0 (e + R * (φ ^ 2 * (9 + 4 * pionMass ^ 2 * R ^ 2))) := by
    intro η η0
    --> η0✝ : η✝ > 0;  hη : e + R * (φ ^ 2 * (9 + 4 * pionMass ^ 2 * R ^ 2)) + η✝ < B * (3 * π)
    --> ⊢ ∃ f, Good f ∧ f (2 * R) = 0 ∧ En f (2 * R) ≤ e + R * (φ ^ 2 * (9 + 4 * pionMass ^ 2 * R ^ 2)) + η
    obtain ⟨h, gh, e1, e2⟩ := Reach.glue (g := fun r => φ * (2 - r / R)) (a := R) (e := e)
      (by simp only [div_self R0.ne']; norm_num; exact H) R0.le (by fun_prop) η0
    --> h : ℝ → ℝ;  gh : Good h;  e1 : ∀ (r : ℝ), R ≤ r → h r = φ * (2 - r / R);  e2 : En h R ≤ e + η
    refine ⟨h, gh, by rw [e1 _ (by linarith)]; field_simp; ring, ?_⟩
    --> ⊢ En h (2 * R) ≤ e + R * (φ ^ 2 * (9 + 4 * pionMass ^ 2 * R ^ 2)) + η
    have := mvt (a := R) (b := 2 * R) (K := φ ^ 2 * (9 + 4 * pionMass ^ 2 * R ^ 2)) (by linarith) gh.enc.continuousOn
      (fun r hr => ⟨_, (gh.en r).hasDerivWithinAt, by
        --> r : ℝ;  hr : r ∈ Ioo R (2 * R)  ⊢ Lf h r ≤ φ ^ 2 * (9 + 4 * pionMass ^ 2 * R ^ 2)
        have t1 : 1 ≤ r / R := by rw [le_div_iff₀ R0]; /-> ⊢ 1 * R ≤ r -/ linarith [hr.1]
        have t2 : r / R ≤ 2 := by rw [div_le_iff₀ R0]; /-> ⊢ r ≤ 2 * R -/ linarith [hr.2]
        have r1 : 1 ≤ r := by linarith [hr.1]
        have r2 := hr.2.le
        --> r2 : r ≤ 2 * R
        have a0 : h r ^ 2 ≤ φ ^ 2 := by
          rw [e1 r hr.1.le, mul_pow]; /-> ⊢ φ ^ 2 * (2 - r / R) ^ 2 ≤ φ ^ 2 -/ exact mul_le_of_le_one_right (sq_nonneg _) (by nlinarith)
        have a1 : sin (h r) ^ 2 ≤ φ ^ 2 := sin_sq_le_sq.trans a0
        have a2 := sin_sq_le_one (h r)
        --> a2 : sin (h r) ^ 2 ≤ 1
        have a3 : 1 - cos (h r) ≤ φ ^ 2 / 2 := by linarith [one_sub_sq_div_two_le_cos (x := h r)]
        have a4 := sub_nonneg.2 (cos_le_one (h r))
        --> a4 : 0 ≤ 1 - cos (h r)
        rw [Lf, deriv_right e1 hr.1 ((((hasDerivAt_id' r).div_const R).const_sub 2).const_mul φ)]
        --> ⊢ Lag r (h r) (φ * -(1 / R)) ≤ φ ^ 2 * (9 + 4 * pionMass ^ 2 * R ^ 2)
        calc _ = (r / R) ^ 2 * φ ^ 2 + 2 * sin (h r) ^ 2 + 2 * (φ ^ 2 / R ^ 2) * sin (h r) ^ 2
                + sin (h r) ^ 2 * sin (h r) ^ 2 / r ^ 2 + 2 * pionMass ^ 2 * r ^ 2 * (1 - cos (h r)) := by unfold Lag; /-> ⊢ r ^ 2 * (φ * -(1 / R)) ^ 2 + 2 * (1 + (φ * -(1 / R)) ^ 2) * sin (h r) ^ 2 + sin (h r) ^ 4 / r ^ 2 + … = (r / R) ^ 2 * φ ^ 2 + 2 * sin (h r) ^ 2 + 2 * (φ ^ 2 / R ^ 2) * sin (h r) ^ 2 + sin (h r) ^ 2 * sin (h r) ^ 2 / r ^ 2 + 2 * pionMass ^ 2 * r ^ 2 * (1 - cos (h r)) -/ ring
          _ ≤ 2 ^ 2 * φ ^ 2 + 2 * φ ^ 2 + 2 * (φ ^ 2 / 1 ^ 2) * 1 + φ ^ 2 * 1 / 1 ^ 2 + 2 * pionMass ^ 2 * (2 * R) ^ 2 * (φ ^ 2 / 2) := by
            have := sq_nonneg (sin (h r))
            --> this : 0 ≤ sin (h r) ^ 2
            generalize sin (h r) ^ 2 = y at *
            --> y : ℝ;  a1 : y ≤ φ ^ 2;  a2 : y ≤ 1;  this : 0 ≤ y
            --> ⊢ (r / R) ^ 2 * φ ^ 2 + 2 * y + 2 * (φ ^ 2 / R ^ 2) * y + y * y / r ^ 2 + … ≤ …
            gcongr
          _ = _ := by ring⟩)
    --> this : En h (2 * R) - En h R ≤ (2 * R - R) * (φ ^ 2 * (9 + 4 * pionMass ^ 2 * R ^ 2))
    linarith
  obtain ⟨h, gh, e1, e2⟩ := Reach.glue (g := fun _ => 0) H2 (by linarith) contDiff_const η0
  --> h : ℝ → ℝ;  gh : Good h;  e1 : ∀ (r : ℝ), 2 * R ≤ r → h r = 0
  --> e2 : En h (2 * R) ≤ e + R * (φ ^ 2 * (9 + 4 * pionMass ^ 2 * R ^ 2)) + η
  have c0 := gh.1
  --> c0 : ContDiff ℝ (↑⊤) h
  have hχ : ContDiff ℝ (⊤ : ℕ∞) smoothTransition := smoothTransition.contDiff
  have e3 : ∀ r, 0 ≤ r → smoothTransition (r + 1) * h r = h r := fun r hr => by
    --> r : ℝ;  hr : 0 ≤ r  ⊢ (r + 1).smoothTransition * h r = h r
    rw [smoothTransition.one_of_one_le (by linarith), one_mul]
  have := hC (fun r => smoothTransition (r + 1) * h r) (by fun_prop)
    (HasCompactSupport.intro (isCompact_Icc (a := -1) (b := 2 * R)) fun r hr => by
      --> r : ℝ;  hr : r ∉ Icc (-1) (2 * R)  ⊢ (r + 1).smoothTransition * h r = 0
      rcases not_and_or.1 hr with c | c
      --> c : ¬-1 ≤ r
      · rw [smoothTransition.zero_of_nonpos (by linarith), zero_mul]
      --> c : ¬r ≤ 2 * R
      · rw [e1 r (by linarith), mul_zero]) ((e3 0 le_rfl).trans gh.2)
  --> this : B ≤ ∫ (r : ℝ) in Ioi 0, energyDensity r ((r + 1).smoothTransition * h r) (deriv (fun r => (r + 1).smoothTransition * h r) r)
  rw [setIntegral_congr_fun measurableSet_Ioi (g := fun r => energyDensity r (h r) (deriv h r)) (fun r hr => by
    --> r : ℝ;  hr : r ∈ Ioi 0
    --> ⊢ energyDensity r ((r + 1).smoothTransition * h r) (deriv (fun r => (r + 1).smoothTransition * h r) r) = (fun r => energyDensity r (h r) (deriv h r)) r
    simp only [deriv_right e3 hr (smooth_deriv c0 r), e3 r (le_of_lt hr)]), integral_eq (by linarith) e1,
    le_div_iff₀ (by positivity)] at this
  --> this : B * (3 * π) ≤ En h (2 * R)
  linarith

end Sk
end

/-! ## The calibration on one piece -/

noncomputable section
namespace Sk
open Set Real

/-- The piece from `r0` to `r1`, on which `r = (p + q x) / (1 - b x)` with `-1 ≤ x ≤ 1`. -/
structure Geo where
  (r0 r1 b p q d : ℝ)
  h0 : 0 ≤ r0
  h01 : r0 < r1
  hb0 : 0 ≤ b
  hb1 : b < 1
  hq : 0 < q
  hl : p - q = r0 * (1 + b)
  hr : p + q = r1 * (1 - b)
  hd : d = q + p * b

namespace Geo
variable (G : Geo) {x : ℝ}
def N (x : ℝ) := G.p + G.q * x
def D (x : ℝ) := 1 - G.b * x
def A (x : ℝ) := G.N x ^ 2 + 2 * G.D x ^ 2
def U (x : ℝ) := (pionMass * G.d) ^ 2 * G.N x ^ 2 / G.D x ^ 4
def V (x : ℝ) := 2 * G.d ^ 2 / G.D x ^ 2
def r (x : ℝ) := G.N x / G.D x

lemma pq : G.q ≤ G.p := by nlinarith [G.hl, G.h0, G.hb0]
lemma dpos : 0 < G.d := by nlinarith [G.hd, G.pq, G.hq, G.hb0]
lemma Dpos (h : x ≤ 1) : 0 < G.D x := by unfold D; /-> ⊢ 0 < 1 - G.b * x -/ nlinarith [G.hb0, G.hb1]
lemma Npos (h : -1 < x) : 0 < G.N x := by unfold N; /-> ⊢ 0 < G.p + G.q * x -/ nlinarith [G.pq, G.hq]
lemma Nnn (h : -1 ≤ x) : 0 ≤ G.N x := by unfold N; /-> ⊢ 0 ≤ G.p + G.q * x -/ nlinarith [G.pq, G.hq]
lemma Nle (h : x ≤ 1) : G.N x ≤ G.p + G.q := by unfold N; /-> ⊢ G.p + G.q * x ≤ G.p + G.q -/ nlinarith [G.hq]
lemma rl : G.r (-1) = G.r0 := by
  rw [r, div_eq_iff (G.Dpos (by norm_num)).ne', N, D]; /-> ⊢ G.p + G.q * -1 = G.r0 * (1 - G.b * -1) -/ linarith [G.hl]
lemma rr : G.r 1 = G.r1 := by
  rw [r, div_eq_iff (G.Dpos le_rfl).ne', N, D]; /-> ⊢ G.p + G.q * 1 = G.r1 * (1 - G.b * 1) -/ linarith [G.hr]
lemma dN (x : ℝ) : HasDerivAt G.N G.q x :=
  (((hasDerivAt_id' x).const_mul G.q).const_add G.p).congr_deriv (by ring)
lemma dr (h : x ≤ 1) : HasDerivAt G.r (G.d / G.D x ^ 2) x :=
  ((G.dN x).fun_div (((hasDerivAt_id' x).const_mul G.b).const_sub 1) (G.Dpos h).ne').congr_deriv
    (by rw [G.hd, N, D]; /-> ⊢ (G.q * (1 - G.b * x) - (G.p + G.q * x) * -(G.b * 1)) / (1 - G.b * x) ^ 2 = (G.q + G.p * G.b) / (1 - G.b * x) ^ 2 -/ ring)
end Geo

/-- At a node: `cos f`, `sin f`, their momenta, and the calibration's two quadratic coefficients. -/
structure Node where
  (c s Pc Ps al be : ℝ)

/-- An approximate solution of the field equations on a piece, with residuals below `ε`, and its action `E`. -/
structure Sol (G : Geo) (ε E : ℝ) (n0 n1 : Node) where
  (c s c1 s1 z el w rc rs Ip : ℝ → ℝ)
  hc : ∀ x, HasDerivAt c (c1 x) x
  hs : ∀ x, HasDerivAt s (s1 x) x
  hv : ContDiff ℝ (⊤ : ℕ∞) fun x => c x * s1 x - s x * c1 x
  hz : ∀ x, s x = G.N x * z x
  hPc : ∀ x ≤ 1, HasDerivAt (fun x => G.A x * c1 x) ((G.U x + el x) * c x - G.U x - rc x) x
  hPs : ∀ x ≤ 1, HasDerivAt (fun x => G.N x ^ 2 * s1 x) ((G.U x + G.V x + (el x + 2 * G.d ^ 2 * w x)) * s x - rs x) x
  hI : ∀ x ≤ 1, HasDerivAt Ip (c x * rc x + s x * rs x + G.U x * (1 - c x) - el x - (G.d * G.N x * w x) ^ 2) x
  small : ∀ x ∈ Icc (-1) 1, |rc x| ≤ ε ∧ |rs x| ≤ ε ∧ |(c x * s1 x - s x * c1 x) * s x + c1 x| ≤ ε ∧
    |s1 x - (c x * s1 x - s x * c1 x) * c x| ≤ ε ∧ |G.d * G.N x * (z x ^ 2 - w x)| ≤ ε
  e0 : |c (-1) - n0.c| ≤ ε ∧ |s (-1) - n0.s| ≤ ε ∧ |G.A (-1) * c1 (-1) - G.d * n0.Pc| ≤ ε ∧
    |G.N (-1) ^ 2 * s1 (-1) - G.d * n0.Ps| ≤ ε
  e1 : |c 1 - n1.c| ≤ ε ∧ |s 1 - n1.s| ≤ ε ∧ |G.A 1 * c1 1 - G.d * n1.Pc| ≤ ε ∧ |G.N 1 ^ 2 * s1 1 - G.d * n1.Ps| ≤ ε
  hE : |Ip 1 - Ip (-1) - G.d * E + ((G.A 1 * c1 1 - 2 * G.d * n1.Pc) * c 1 + (G.N 1 ^ 2 * s1 1 - 2 * G.d * n1.Ps) * s 1
    - (G.A (-1) * c1 (-1) - 2 * G.d * n0.Pc) * c (-1) - (G.N (-1) ^ 2 * s1 (-1) - 2 * G.d * n0.Ps) * s (-1))| ≤ ε ^ 2

lemma sq_le {a e : ℝ} (h : |a| ≤ e) : a ^ 2 ≤ e ^ 2 := sq_le_sq' (abs_le.1 h).1 (abs_le.1 h).2

lemma amul {a b A B : ℝ} (h1 : |a| ≤ A) (h2 : |b| ≤ B) : |a * b| ≤ A * B := by
  rw [abs_mul]; exact mul_le_mul h1 h2 (abs_nonneg _) ((abs_nonneg _).trans h1)

lemma aadd {a b A B : ℝ} (h1 : |a| ≤ A) (h2 : |b| ≤ B) : |a + b| ≤ A + B := (abs_add_le _ _).trans (add_le_add h1 h2)

lemma asub {a b A B : ℝ} (h1 : |a| ≤ A) (h2 : |b| ≤ B) : |a - b| ≤ A + B := (abs_sub _ _).trans (add_le_add h1 h2)

lemma aof {a b A B : ℝ} (h : |a| ≤ A) (e : b = a) (l : A ≤ B) : |b| ≤ B := e ▸ h.trans l

lemma young {K a e : ℝ} (hK : 0 < K) (h : |a| ≤ e) (X : ℝ) : -(K * e ^ 2) ≤ 1 / K * X ^ 2 + 2 * a * X := by
  have h1 : 1 / K * X ^ 2 + 2 * a * X = (X + K * a) ^ 2 / K - K * a ^ 2 := by field_simp; /-> ⊢ X * (X + K * 2 * a) = (X + K * a) ^ 2 - K ^ 2 * a ^ 2 -/ ring
  have h2 : 0 ≤ (X + K * a) ^ 2 / K := by positivity
  linarith [mul_le_mul_of_nonneg_left (sq_le h) hK.le]

lemma abs_right {h : ℝ → ℝ} {h' x : ℝ} (H : HasDerivAt h h' x) :
    ∃ σ : ℝ, (σ = 1 ∨ σ = -1) ∧ |h x| = σ * h x ∧ HasDerivWithinAt (fun y => |h y|) (σ * h') (Ioi x) x := by
  rcases lt_trichotomy (h x) 0 with c | c | c
  --> c : h x < 0
  · exact ⟨-1, .inr rfl, by simp [abs_of_neg c], ((hasDerivAt_abs_neg c).comp x H).hasDerivWithinAt⟩
  --> c : h x = 0
  · have : HasDerivWithinAt (fun y => |h y|) |h'| (Ioi x) x := by
      have t := (hasDerivWithinAt_iff_tendsto_slope' (s := Ioi x) (lt_irrefl x)).1 H.hasDerivWithinAt
      --> t : Filter.Tendsto (slope h x) (nhdsWithin x (Ioi x)) (nhds h')
      refine (hasDerivWithinAt_iff_tendsto_slope' (s := Ioi x) (lt_irrefl x)).2 (t.abs.congr' ?_)
      --> ⊢ (fun x_1 => |slope h x x_1|) =ᶠ[nhdsWithin x (Ioi x)] slope (fun y => |h y|) x
      filter_upwards [self_mem_nhdsWithin] with y hy
      --> y : ℝ;  hy : y ∈ Ioi x  ⊢ |slope h x y| = slope (fun y => |h y|) x y
      simp [slope_def_field, c, abs_div, abs_of_pos (sub_pos.2 (mem_Ioi.1 hy))]
    rcases abs_choice h' with e | e
    --> e : |h'| = h'
    · exact ⟨1, .inl rfl, by simp [c], by simpa [e] using this⟩
    --> e : |h'| = -h'
    · exact ⟨-1, .inr rfl, by simp [c], by simpa [e] using this⟩
  --> c : 0 < h x
  · exact ⟨1, .inl rfl, by simp [abs_of_pos c], ((hasDerivAt_abs_pos c).comp x H).hasDerivWithinAt⟩

/-- The two Riccati inequalities at one point. -/
def Ric (K d A lam mu c s c1 s1 z al be al1 be1 : ℝ) : Prop :=
  ∃ θ τ : ℝ, 0 ≤ θ ∧ θ ≤ K ∧ 0 ≤ τ ∧ τ ≤ max z 0 ∧
    (∀ X X' : ℝ, 0 ≤ (A - θ * s ^ 2) * X' ^ 2 + 2 * (θ * s * s1 - al) * X * X'
      + (lam - al1 + θ * (63 / 64 * (c * s1 - s * c1) ^ 2 - s1 ^ 2) - 1 / K) * X ^ 2) ∧
    (∀ Y Y' : ℝ, 0 ≤ (1 - θ * z ^ 2) * Y' ^ 2 + 2 * (θ * z * s1 - be) * Y * Y'
      + (mu + d ^ 2 * τ ^ 2 / 2 - be1 - θ * s1 ^ 2 - 1 / K) * Y ^ 2)

/-- The energy density minus the derivative of the calibration's linear part. -/
def Exc (d N A lam mu c s c1 s1 w rc rs C S t : ℝ) : ℝ :=
  A * (-S * t - c1) ^ 2 + lam * (C - c) ^ 2 + N ^ 2 * (C * t - s1) ^ 2 + mu * (S - s) ^ 2
    + (d * (S ^ 2 / N - N * w)) ^ 2 + 2 * rc * (C - c) + 2 * rs * (S - s)

/-- Weierstrass's condition. -/
lemma Ric.lower {K d N A lam mu c s c1 s1 z al be al1 be1 w rc rs C S ε : ℝ} (t : ℝ)
    (H : Ric K d A lam mu c s c1 s1 z al be al1 be1) (hK : 1 ≤ K) (hN : 0 < N) (hz : s = N * z)
    (h1 : S ^ 2 + C ^ 2 = 1) (hS : 0 ≤ S) (b1 : |rc| ≤ ε) (b2 : |rs| ≤ ε) (b3 : |s1 - (c * s1 - s * c1) * c| ≤ ε)
    (b4 : |d * N * (z ^ 2 - w)| ≤ ε) :
    al1 * (C - c) ^ 2 + 2 * al * (C - c) * (-S * t - c1) + be1 * (S - s) ^ 2 + 2 * N * be * (S - s) * (C * t - s1)
      - Exc d N A lam mu c s c1 s1 w rc rs C S t ≤ 66 * K * ε ^ 2 := by
  obtain ⟨θ, τ, t0, t1, u0, u1, fx, fy⟩ := H
  --> θ τ : ℝ;  t0 : 0 ≤ θ;  t1 : θ ≤ K;  u0 : 0 ≤ τ;  u1 : τ ≤ max z 0
  --> fx : ∀ (X X' : ℝ), 0 ≤ (A - θ * s ^ 2) * X' ^ 2 + 2 * (θ * s * s1 - al) * X * X' + (lam - al1 + θ * (63 / 64 * (c * s1 - s * c1) ^ 2 - s1 ^ 2) - 1 / K) * X ^ 2
  --> fy : ∀ (Y Y' : ℝ), 0 ≤ (1 - θ * z ^ 2) * Y' ^ 2 + 2 * (θ * z * s1 - be) * Y * Y' + (mu + d ^ 2 * τ ^ 2 / 2 - be1 - θ * s1 ^ 2 - 1 / K) * Y ^ 2
  have K0 : 0 < K := by linarith
  have k1 := fx (C - c) (-S * t - c1)
  --> k1 : 0 ≤ (A - θ * s ^ 2) * (-S * t - c1) ^ 2 + 2 * (θ * s * s1 - al) * (C - c) * (-S * t - c1) + (lam - al1 + θ * (63 / 64 * (c * s1 - s * c1) ^ 2 - s1 ^ 2) - 1 / K) * (C - c) ^ 2
  have k2 := fy (S - s) (N * (C * t - s1))
  --> k2 : 0 ≤ (1 - θ * z ^ 2) * (N * (C * t - s1)) ^ 2 + 2 * (θ * z * s1 - be) * (S - s) * (N * (C * t - s1)) + (mu + d ^ 2 * τ ^ 2 / 2 - be1 - θ * s1 ^ 2 - 1 / K) * (S - s) ^ 2
  have k3 := young K0 b1 (C - c)
  --> k3 : -(K * ε ^ 2) ≤ 1 / K * (C - c) ^ 2 + 2 * rc * (C - c)
  have k4 := young K0 b2 (S - s)
  --> k4 : -(K * ε ^ 2) ≤ 1 / K * (S - s) ^ 2 + 2 * rs * (S - s)
  have k5 : 0 ≤ (s * (-S * t - c1) - s1 * (C - c)) ^ 2 + (s * (C * t - s1) - s1 * (S - s)) ^ 2
      - 63 / 64 * (c * s1 - s * c1) ^ 2 * (C - c) ^ 2 + 63 * ε ^ 2 := by
    have := congrArg (· * (s ^ 2 * t ^ 2 + s1 ^ 2 - (c * s1 - s * c1) ^ 2)) h1
    --> this : (S ^ 2 + C ^ 2) * (s ^ 2 * t ^ 2 + s1 ^ 2 - (c * s1 - s * c1) ^ 2) = 1 * (s ^ 2 * t ^ 2 + s1 ^ 2 - (c * s1 - s * c1) ^ 2)
    linarith [sq_le b3, sq_nonneg (s * t - (c * s1 - s * c1) * S),
      sq_nonneg ((c * s1 - s * c1) * (C - c) / 8 - 8 * (s1 - (c * s1 - s * c1) * c))]
  have k6 : τ ^ 2 ≤ (S / N + z) ^ 2 := by
    have : 0 ≤ S / N := by positivity
    rw [← sq_abs (S / N + z)]
    --> ⊢ τ ^ 2 ≤ |S / N + z| ^ 2
    exact pow_le_pow_left₀ u0 (u1.trans (max_le (le_trans (by linarith) (le_abs_self _)) (abs_nonneg _))) 2
  have k7 : (d * (S - s)) ^ 2 * τ ^ 2 / 2 - ε ^ 2 ≤ (d * (S ^ 2 / N - N * w)) ^ 2 := by
    have : d * (S ^ 2 / N - N * w) = d * (S - s) * (S / N + z) + d * N * (z ^ 2 - w) := by rw [hz]; field_simp; /-> ⊢ d * (S ^ 2 - N ^ 2 * w) = d * ((S - N * z) * (S + N * z) + N ^ 2 * (z ^ 2 - w)) -/ ring
    rw [this]
    --> ⊢ (d * (S - s)) ^ 2 * τ ^ 2 / 2 - ε ^ 2 ≤ (d * (S - s) * (S / N + z) + d * N * (z ^ 2 - w)) ^ 2
    linarith [sq_le b4, mul_le_mul_of_nonneg_left k6 (sq_nonneg (d * (S - s))),
      sq_nonneg (d * (S - s) * (S / N + z) + 2 * (d * N * (z ^ 2 - w)))]
  have k8 := mul_nonneg t0 k5
  --> k8 : 0 ≤ θ * ((s * (-S * t - c1) - s1 * (C - c)) ^ 2 + (s * (C * t - s1) - s1 * (S - s)) ^ 2 - 63 / 64 * (c * s1 - s * c1) ^ 2 * (C - c) ^ 2 + 63 * ε ^ 2)
  unfold Exc
  --> ⊢ … - (A * (-S * t - c1) ^ 2 + lam * (C - c) ^ 2 + N ^ 2 * (C * t - s1) ^ 2 + mu * (S - s) ^ 2 + (d * (S ^ 2 / N - N * w)) ^ 2 + 2 * rc * (C - c) + 2 * rs * (S - s)) ≤ 66 * K * ε ^ 2
  subst hz
  --> b3 : |s1 - (c * s1 - N * z * c1) * c| ≤ ε
  --> fx : ∀ (X X' : ℝ), 0 ≤ (A - θ * (N * z) ^ 2) * X' ^ 2 + 2 * (θ * (N * z) * s1 - al) * X * X' + (lam - al1 + θ * (63 / 64 * (c * s1 - N * z * c1) ^ 2 - s1 ^ 2) - 1 / K) * X ^ 2
  --> k1 : 0 ≤ (A - θ * (N * z) ^ 2) * (-S * t - c1) ^ 2 + 2 * (θ * (N * z) * s1 - al) * (C - c) * (-S * t - c1) + (lam - al1 + θ * (63 / 64 * (c * s1 - N * z * c1) ^ 2 - s1 ^ 2) - 1 / K) * (C - c) ^ 2
  --> k2 : 0 ≤ … + 2 * (θ * z * s1 - be) * (S - N * z) * (N * (C * t - s1)) + … * (S - N * z) ^ 2
  --> k4 : -(K * ε ^ 2) ≤ 1 / K * (S - N * z) ^ 2 + 2 * rs * (S - N * z)
  --> k5 : 0 ≤ (N * z * (-S * t - c1) - s1 * (C - c)) ^ 2 + (N * z * (C * t - s1) - s1 * (S - N * z)) ^ 2 - 63 / 64 * (c * s1 - N * z * c1) ^ 2 * (C - c) ^ 2 + 63 * ε ^ 2
  --> k7 : (d * (S - N * z)) ^ 2 * τ ^ 2 / 2 - ε ^ 2 ≤ (d * (S ^ 2 / N - N * w)) ^ 2
  --> k8 : 0 ≤ θ * ((N * z * (-S * t - c1) - s1 * (C - c)) ^ 2 + (N * z * (C * t - s1) - s1 * (S - N * z)) ^ 2 - 63 / 64 * (c * s1 - N * z * c1) ^ 2 * (C - c) ^ 2 + 63 * ε ^ 2)
  --> ⊢ … + be1 * (S - N * z) ^ 2 + 2 * N * be * (S - N * z) * (C * t - s1) - (… + mu * (S - N * z) ^ 2 + (d * (S ^ 2 / N - N * w)) ^ 2 + 2 * rc * (C - c) + 2 * rs * (S - N * z)) ≤ 66 * K * ε ^ 2
  linarith only [k1, k2, k3, k4, k7, k8, mul_le_mul_of_nonneg_right t1 (sq_nonneg ε), mul_le_mul_of_nonneg_right hK (sq_nonneg ε)]

lemma jump {K a d1 d2 ε g : ℝ} (hK : 1 ≤ K) (ha : |a| ≤ K) (h1 : |d1| ≤ ε) (h2 : |d2| ≤ ε) (hg : a + 1 / K ≤ g) (X : ℝ) :
    a * (X + d2) ^ 2 ≤ g * X ^ 2 + 2 * d1 * X + 5 * K ^ 3 * ε ^ 2 := by
  have e0 := (abs_nonneg _).trans h1
  --> e0 : 0 ≤ ε
  have k1 := young (by linarith : 0 < K) (aof (asub h1 (amul ha h2)) rfl (by nlinarith : _ ≤ 2 * K * ε)) X
  --> k1 : -(K * (2 * K * ε) ^ 2) ≤ 1 / K * X ^ 2 + 2 * (d1 - a * d2) * X
  have k2 : a * d2 ^ 2 ≤ K ^ 3 * ε ^ 2 :=
    mul_le_mul ((le_abs_self a).trans (ha.trans (le_self_pow₀ hK (by norm_num)))) (sq_le h2) (sq_nonneg _) (by positivity)
  linarith [mul_le_mul_of_nonneg_right hg (sq_nonneg X)]

def Node.lin (n : Node) (C S : ℝ) : ℝ := 2 * n.Pc * C + 2 * n.Ps * S

/-- The calibration at a node. -/
def Node.pot (n : Node) (φ : ℝ) : ℝ := n.lin (cos φ) |sin φ| + n.al * (cos φ - n.c) ^ 2 + n.be * (|sin φ| - n.s) ^ 2

def Node.Close (n : Node) (φ η : ℝ) : Prop := φ ∈ Ioo (-(π / 2)) (3 * π / 2) ∧ |cos φ - n.c| ≤ η ∧ |sin φ - n.s| ≤ η

def LowerStep (r0 r1 : ℝ) (n0 n1 : Node) (e : ℝ) : Prop :=
  ∀ f, Good f → En f r0 - n0.pot (f r0) + e ≤ En f r1 - n1.pot (f r1)

def UpperStep (r0 r1 : ℝ) (n0 n1 : Node) (η e : ℝ) : Prop :=
  ∀ φ a, n0.Close φ η → Reach r0 φ (a + n0.lin (cos φ) (sin φ)) →
    ∃ ψ, n1.Close ψ (8 * η) ∧ Reach r1 ψ (a + e + n1.lin (cos ψ) (sin ψ))

namespace Sol
variable {G : Geo} {ε E : ℝ} {n0 n1 : Node} (P : Sol G ε E n0 n1)

def lam (x : ℝ) := G.U x + P.el x
def mu (x : ℝ) := G.U x + G.V x + (P.el x + 2 * G.d ^ 2 * P.w x)

def H (f S : ℝ → ℝ) (x : ℝ) : ℝ :=
  G.d * En f (G.r x) - (G.A x * P.c1 x * (2 * cos (f (G.r x)) - P.c x) + G.N x ^ 2 * P.s1 x * (2 * S x - P.s x) + P.Ip x)

lemma dF {f} (hf : Good f) (G : Geo) {x : ℝ} (hx : x ≤ 1) :
    HasDerivAt (fun x => f (G.r x)) (deriv f (G.r x) * (G.d / G.D x ^ 2)) x := (smooth_deriv hf.1 _).comp x (G.dr hx)

lemma Hcont {f S} (hf : Good f) {x : ℝ} (hx : x ≤ 1) (hS : ContinuousAt S x) : ContinuousAt (P.H f S) x :=
  (((hf.en _).comp x (G.dr hx)).const_mul G.d).continuousAt.sub
    ((((P.hPc x hx).fun_mul (((dF hf G hx).cos.const_mul 2).fun_sub (P.hc x))).continuousAt.add
      ((P.hPs x hx).continuousAt.mul ((hS.const_mul 2).sub (P.hs x).continuousAt))).add (P.hI x hx).continuousAt)

lemma Hder {f S} (hf : Good f) {x σ t : ℝ} (hx : x ∈ Ioo (-1) 1) (hσ : σ = 1 ∨ σ = -1)
    (ht : HasDerivAt (fun x => f (G.r x)) t x) (e : S x = σ * sin (f (G.r x)))
    (hS : HasDerivWithinAt S (σ * (cos (f (G.r x)) * t)) (Ioi x) x) :
    HasDerivWithinAt (P.H f S) (Exc G.d (G.N x) (G.A x) (P.lam x) (P.mu x) (P.c x) (P.s x) (P.c1 x) (P.s1 x) (P.w x)
      (P.rc x) (P.rs x) (cos (f (G.r x))) (S x) (σ * t)) (Ioi x) x := by
  have x1 := hx.2.le
  --> x1 : x ≤ 1
  refine ((((hf.en _).comp x (G.dr x1)).const_mul G.d).hasDerivWithinAt.fun_sub
    ((((P.hPc x x1).fun_mul ((ht.cos.const_mul 2).fun_sub (P.hc x))).hasDerivWithinAt.fun_add
      ((P.hPs x x1).hasDerivWithinAt.fun_mul ((hS.const_mul 2).fun_sub (P.hs x).hasDerivWithinAt))).fun_add
        (P.hI x x1).hasDerivWithinAt)).congr_deriv ?_
  have hN := (G.Npos hx.1).ne'
  --> hN : G.N x ≠ 0  ⊢ (long)
  have hD := (G.Dpos x1).ne'
  --> hD : G.D x ≠ 0  ⊢ (long)
  have k : G.d * (Lf f (G.r x) * (G.d / G.D x ^ 2)) = G.N x ^ 2 * t ^ 2 + 2 * G.D x ^ 2 * t ^ 2 * sin (f (G.r x)) ^ 2
      + G.V x * sin (f (G.r x)) ^ 2 + 2 * G.U x * (1 - cos (f (G.r x)))
      + (G.d * (sin (f (G.r x)) ^ 2 / G.N x - G.N x * P.w x)) ^ 2 + 2 * G.d ^ 2 * P.w x * sin (f (G.r x)) ^ 2
      - (G.d * G.N x * P.w x) ^ 2 := by
    rw [ht.unique (dF hf G x1), Lf]
    --> ⊢ G.d * (Lag (G.r x) (f (G.r x)) (deriv f (G.r x)) * (G.d / G.D x ^ 2)) = G.N x ^ 2 * (deriv f (G.r x) * (G.d / G.D x ^ 2)) ^ 2 + 2 * G.D x ^ 2 * (deriv f (G.r x) * (G.d / G.D x ^ 2)) ^ 2 * sin (f (G.r x)) ^ 2 + G.V x * sin (f (G.r x)) ^ 2 + 2 * G.U x * (1 - cos (f (G.r x))) + … + … - (G.d * G.N x * P.w x) ^ 2
    generalize f (G.r x) = a, deriv f (G.r x) = b
    --> a b : ℝ
    --> ⊢ G.d * (Lag (G.r x) a b * (G.d / G.D x ^ 2)) = G.N x ^ 2 * (b * (G.d / G.D x ^ 2)) ^ 2 + 2 * G.D x ^ 2 * (b * (G.d / G.D x ^ 2)) ^ 2 * sin a ^ 2 + G.V x * sin a ^ 2 + 2 * G.U x * (1 - cos a) + (G.d * (sin a ^ 2 / G.N x - G.N x * P.w x)) ^ 2 + 2 * G.d ^ 2 * P.w x * sin a ^ 2 - (G.d * G.N x * P.w x) ^ 2
    unfold Lag Geo.r Geo.U Geo.V
    --> ⊢ G.d * (((G.N x / G.D x) ^ 2 * b ^ 2 + 2 * (1 + b ^ 2) * sin a ^ 2 + sin a ^ 4 / (G.N x / G.D x) ^ 2 + 2 * pionMass ^ 2 * (G.N x / G.D x) ^ 2 * (1 - cos a)) * (G.d / G.D x ^ 2)) = … + 2 * G.d ^ 2 / G.D x ^ 2 * sin a ^ 2 + 2 * ((pionMass * G.d) ^ 2 * G.N x ^ 2 / G.D x ^ 4) * (1 - cos a) + … + 2 * G.d ^ 2 * P.w x * sin a ^ 2 - (G.d * G.N x * P.w x) ^ 2
    field_simp
    ring
  rw [k, e]
  unfold Exc lam mu Geo.A
  rcases hσ with rfl | rfl <;>
    linear_combination (-(G.N x ^ 2 * t ^ 2 + G.U x + P.el x)) * sin_sq_add_cos_sq (f (G.r x))

theorem lower {K : ℝ} {al be al1 be1 : ℝ → ℝ} (hK : 1 ≤ K) (da : ∀ x, HasDerivAt al (al1 x) x)
    (db : ∀ x, HasDerivAt be (be1 x) x)
    (R : ∀ x ∈ Icc (-1) 1, Ric K G.d (G.A x) (P.lam x) (P.mu x) (P.c x) (P.s x) (P.c1 x) (P.s1 x) (P.z x)
      (al x) (be x) (al1 x) (G.q * be x + G.N x * be1 x))
    (ja : |G.d * n0.al| ≤ K ∧ |G.d * n1.al| ≤ K ∧ al (-1) + 1 / K ≤ G.d * n0.al ∧ G.d * n1.al + 1 / K ≤ al 1)
    (jb : |G.d * n0.be| ≤ K ∧ |G.d * n1.be| ≤ K ∧ G.N (-1) * be (-1) + 1 / K ≤ G.d * n0.be ∧ G.d * n1.be + 1 / K ≤ G.N 1 * be 1) :
    LowerStep G.r0 G.r1 n0 n1 (E - 200 * K ^ 3 * ε ^ 2 / G.d) := by
  intro f hf
  --> f : ℝ → ℝ;  hf : Good f
  --> ⊢ En f G.r0 - n0.pot (f G.r0) + (E - 200 * K ^ 3 * ε ^ 2 / G.d) ≤ En f G.r1 - n1.pot (f G.r1)
  have M := mvt (a := -1) (b := 1) (K := 66 * K * ε ^ 2) (g := fun x => al x * (cos (f (G.r x)) - P.c x) ^ 2
      + G.N x * be x * (|sin (f (G.r x))| - P.s x) ^ 2 - P.H f (fun x => |sin (f (G.r x))|) x) (by norm_num)
    (fun x hx => by
      --> x : ℝ;  hx : x ∈ Icc (-1) 1
      --> ⊢ ContinuousWithinAt (fun x => al x * (cos (f (G.r x)) - P.c x) ^ 2 + G.N x * be x * (|sin (f (G.r x))| - P.s x) ^ 2 - P.H f (fun x => |sin (f (G.r x))|) x) (Icc (-1) 1) x
      have F := dF hf G hx.2
      --> F : HasDerivAt (fun x => f (G.r x)) (deriv f (G.r x) * (G.d / G.D x ^ 2)) x
      exact (((da x).continuousAt.mul ((F.cos.sub (P.hc x)).continuousAt.pow 2)).add
        (((G.dN x).mul (db x)).continuousAt.mul ((F.sin.continuousAt.abs.sub (P.hs x).continuousAt).pow 2))).sub
          (P.Hcont hf hx.2 F.sin.continuousAt.abs) |>.continuousWithinAt)
    (fun x hx => by
      --> x : ℝ;  hx : x ∈ Ioo (-1) 1
      --> ⊢ ∃ g', HasDerivWithinAt (fun x => al x * (cos (f (G.r x)) - P.c x) ^ 2 + G.N x * be x * (|sin (f (G.r x))| - P.s x) ^ 2 - P.H f (fun x => |sin (f (G.r x))|) x) g' (Ioi x) x ∧ g' ≤ 66 * K * ε ^ 2
      obtain ⟨t, F⟩ : ∃ t, HasDerivAt (fun x => f (G.r x)) t x := ⟨_, dF hf G hx.2.le⟩
      obtain ⟨σ, hσ, e, hS⟩ := abs_right F.sin
      --> σ : ℝ;  hσ : σ = 1 ∨ σ = -1;  e : |sin (f (G.r x))| = σ * sin (f (G.r x))
      --> hS : HasDerivWithinAt (fun y => |sin (f (G.r y))|) (σ * (cos (f (G.r x)) * t)) (Ioi x) x
      refine ⟨_, (((da x).fun_mul ((F.cos.fun_sub (P.hc x)).fun_pow 2)).hasDerivWithinAt.fun_add
        (((G.dN x).fun_mul (db x)).hasDerivWithinAt.fun_mul ((hS.fun_sub (P.hs x).hasDerivWithinAt).fun_pow 2))).fun_sub
          (P.Hder hf hx hσ F e hS), ?_⟩
      obtain ⟨b1, b2, -, b3, b4⟩ := P.small x (Ioo_subset_Icc_self hx)
      --> b1 : |P.rc x| ≤ ε;  b2 : |P.rs x| ≤ ε;  b3 : |P.s1 x - (P.c x * P.s1 x - P.s x * P.c1 x) * P.c x| ≤ ε
      --> b4 : |G.d * G.N x * (P.z x ^ 2 - P.w x)| ≤ ε  ⊢ (long)
      refine le_trans (le_of_eq ?_) ((R x (Ioo_subset_Icc_self hx)).lower (C := cos (f (G.r x))) (S := |sin (f (G.r x))|)
        (σ * t) hK (G.Npos hx.1) (P.hz x) (by simp) (abs_nonneg _) b1 b2 b3 b4)
      congr 1
      rw [e]
      rcases hσ with rfl | rfl <;> (push_cast; ring))
  --> M : al 1 * (cos (f (G.r 1)) - P.c 1) ^ 2 + G.N 1 * be 1 * (|sin (f (G.r 1))| - P.s 1) ^ 2 - P.H f (fun x => |sin (f (G.r x))|) 1 - (al (-1) * (cos (f (G.r (-1))) - P.c (-1)) ^ 2 + G.N (-1) * be (-1) * (|sin (f (G.r (-1)))| - P.s (-1)) ^ 2 - P.H f (fun x => |sin (f (G.r x))|) (-1)) ≤ (1 - -1) * (66 * K * ε ^ 2)
  obtain ⟨l1, l2, l3, l4⟩ := P.e0
  --> l1 : |P.c (-1) - n0.c| ≤ ε;  l2 : |P.s (-1) - n0.s| ≤ ε
  --> l3 : |G.A (-1) * P.c1 (-1) - G.d * n0.Pc| ≤ ε;  l4 : |G.N (-1) ^ 2 * P.s1 (-1) - G.d * n0.Ps| ≤ ε
  obtain ⟨r1, r2, r3, r4⟩ := P.e1
  --> r1 : |P.c 1 - n1.c| ≤ ε;  r2 : |P.s 1 - n1.s| ≤ ε;  r3 : |G.A 1 * P.c1 1 - G.d * n1.Pc| ≤ ε
  --> r4 : |G.N 1 ^ 2 * P.s1 1 - G.d * n1.Ps| ≤ ε
  have j1 := jump hK ja.2.1 r3 r1 ja.2.2.2 (cos (f G.r1) - P.c 1)
  --> j1 : G.d * n1.al * (cos (f G.r1) - P.c 1 + (P.c 1 - n1.c)) ^ 2 ≤ al 1 * (cos (f G.r1) - P.c 1) ^ 2 + 2 * (G.A 1 * P.c1 1 - G.d * n1.Pc) * (cos (f G.r1) - P.c 1) + 5 * K ^ 3 * ε ^ 2
  have j2 := jump hK jb.2.1 r4 r2 jb.2.2.2 (|sin (f G.r1)| - P.s 1)
  --> j2 : G.d * n1.be * (|sin (f G.r1)| - P.s 1 + (P.s 1 - n1.s)) ^ 2 ≤ G.N 1 * be 1 * (|sin (f G.r1)| - P.s 1) ^ 2 + 2 * (G.N 1 ^ 2 * P.s1 1 - G.d * n1.Ps) * (|sin (f G.r1)| - P.s 1) + 5 * K ^ 3 * ε ^ 2
  have j3 := jump (g := -al (-1)) hK ((abs_neg _).le.trans ja.1) ((abs_neg _).le.trans l3) l1 (by linarith [ja.2.2.1])
    (cos (f G.r0) - P.c (-1))
  --> j3 : -(G.d * n0.al) * (cos (f G.r0) - P.c (-1) + (P.c (-1) - n0.c)) ^ 2 ≤ -al (-1) * (cos (f G.r0) - P.c (-1)) ^ 2 + 2 * -(G.A (-1) * P.c1 (-1) - G.d * n0.Pc) * (cos (f G.r0) - P.c (-1)) + 5 * K ^ 3 * ε ^ 2
  have j4 := jump (g := -(G.N (-1) * be (-1))) hK ((abs_neg _).le.trans jb.1) ((abs_neg _).le.trans l4) l2
    (by linarith [jb.2.2.1]) (|sin (f G.r0)| - P.s (-1))
  --> j4 : -(G.d * n0.be) * (|sin (f G.r0)| - P.s (-1) + (P.s (-1) - n0.s)) ^ 2 ≤ -(G.N (-1) * be (-1)) * (|sin (f G.r0)| - P.s (-1)) ^ 2 + 2 * -(G.N (-1) ^ 2 * P.s1 (-1) - G.d * n0.Ps) * (|sin (f G.r0)| - P.s (-1)) + 5 * K ^ 3 * ε ^ 2
  have k1 := mul_le_mul_of_nonneg_right (le_self_pow₀ hK (by norm_num : 3 ≠ 0)) (sq_nonneg ε)
  --> k1 : K * ε ^ 2 ≤ K ^ 3 * ε ^ 2
  have k2 := mul_le_mul_of_nonneg_right hK (sq_nonneg ε)
  --> k2 : 1 * ε ^ 2 ≤ K * ε ^ 2
  have k3 := mul_div_cancel₀ (200 * K ^ 3 * ε ^ 2) G.dpos.ne'
  --> k3 : G.d * (200 * K ^ 3 * ε ^ 2 / G.d) = 200 * K ^ 3 * ε ^ 2
  simp only [H, G.rl, G.rr] at M
  apply le_of_mul_le_mul_left _ G.dpos
  --> ⊢ G.d * (En f G.r0 - n0.pot (f G.r0) + (E - 200 * K ^ 3 * ε ^ 2 / G.d)) ≤ G.d * (En f G.r1 - n1.pot (f G.r1))
  unfold Node.pot Node.lin
  --> ⊢ G.d * (En f G.r0 - (2 * n0.Pc * cos (f G.r0) + 2 * n0.Ps * |sin (f G.r0)| + n0.al * (cos (f G.r0) - n0.c) ^ 2 + n0.be * (|sin (f G.r0)| - n0.s) ^ 2) + (E - 200 * K ^ 3 * ε ^ 2 / G.d)) ≤ G.d * (En f G.r1 - (2 * n1.Pc * cos (f G.r1) + 2 * n1.Ps * |sin (f G.r1)| + n1.al * (cos (f G.r1) - n1.c) ^ 2 + n1.be * (|sin (f G.r1)| - n1.s) ^ 2))
  linarith only [M, j1, j2, j3, j4, k1, k2, k3, (abs_le.1 P.hE).1, sq_nonneg ε]

/-- The trial profile follows the approximate solution. -/
lemma follow {φ η : ℝ} (hφ : n0.Close φ η) (η0 : 0 < η) (hε : ε ≤ η) :
    ∃ F : ℝ → ℝ, ContDiff ℝ (⊤ : ℕ∞) F ∧ F (-1) = φ ∧ (∀ x, HasDerivAt F (P.c x * P.s1 x - P.s x * P.c1 x) x) ∧
      ∀ x ∈ Icc (-1) 1, |cos (F x) - P.c x| ≤ 7 * η ∧ |sin (F x) - P.s x| ≤ 7 * η := by
  obtain ⟨F, F0, dF⟩ : ∃ F : ℝ → ℝ, F (-1) = φ ∧ ∀ x, HasDerivAt F (P.c x * P.s1 x - P.s x * P.c1 x) x :=
    ⟨_, by simp, fun x => (P.hv.continuous.integral_hasStrictDerivAt (-1) x).hasDerivAt.const_add φ⟩
  refine ⟨F, contDiff_infty_iff_deriv.2 ⟨fun x => (dF x).differentiableAt, ?_⟩, F0, dF, fun x hx => ?_⟩
  --> ⊢ ContDiff ℝ (↑⊤) (deriv F)
  · rw [show deriv F = _ from funext fun x => (dF x).deriv]; /-> ⊢ ContDiff ℝ ↑⊤ fun x => P.c x * P.s1 x - P.s x * P.c1 x -/ exact P.hv
  --> x : ℝ;  hx : x ∈ Icc (-1) 1
  have D := fun x => (((dF x).cos.fun_sub (P.hc x)).fun_pow 2).fun_add (((dF x).sin.fun_sub (P.hs x)).fun_pow 2)
  --> D : ∀ (x : ℝ), HasDerivAt (fun i => (cos (F i) - P.c i) ^ 2 + (sin (F i) - P.s i) ^ 2) (↑2 * (cos (F x) - P.c x) ^ (2 - 1) * (-sin (F x) * (P.c x * P.s1 x - P.s x * P.c1 x) - P.c1 x) + ↑2 * (sin (F x) - P.s x) ^ (2 - 1) * (cos (F x) * (P.c x * P.s1 x - P.s x * P.c1 x) - P.s1 x)) x
  have η2 : 0 < η ^ 2 := by positivity
  have := image_le_of_deriv_right_lt_deriv_boundary (a := -1) (b := 1) (fun x _ => (D x).continuousAt.continuousWithinAt)
    (fun x _ => (D x).hasDerivWithinAt) (B := fun x => 20.4 * η ^ 2 * x + 28.4 * η ^ 2)
    (by
      --> ⊢ (cos (F (-1)) - P.c (-1)) ^ 2 + (sin (F (-1)) - P.s (-1)) ^ 2 ≤ 20.4 * η ^ 2 * -1 + 28.4 * η ^ 2
      simp only [F0]
      --> ⊢ (cos φ - P.c (-1)) ^ 2 + (sin φ - P.s (-1)) ^ 2 ≤ 20.4 * η ^ 2 * -1 + 28.4 * η ^ 2
      linarith [sq_le (asub hφ.2.1 (P.e0.1.trans hε)), sq_le (asub hφ.2.2 (P.e0.2.1.trans hε))])
    (fun x => ((hasDerivAt_id' x).const_mul _).add_const _)
    (fun x hx e => by
      --> hx✝ : x✝ ∈ Icc (-1) 1;  hx : x ∈ Ico (-1) 1
      --> e : (cos (F x) - P.c x) ^ 2 + (sin (F x) - P.s x) ^ 2 = 20.4 * η ^ 2 * x + 28.4 * η ^ 2
      --> ⊢ ↑2 * (cos (F x) - P.c x) ^ (2 - 1) * (-sin (F x) * (P.c x * P.s1 x - P.s x * P.c1 x) - P.c1 x) + ↑2 * (sin (F x) - P.s x) ^ (2 - 1) * (cos (F x) * (P.c x * P.s1 x - P.s x * P.c1 x) - P.s1 x) < 20.4 * η ^ 2 * 1
      obtain ⟨-, -, b1, b2, -⟩ := P.small x (Ico_subset_Icc_self hx)
      --> b1 : |(P.c x * P.s1 x - P.s x * P.c1 x) * P.s x + P.c1 x| ≤ ε
      --> b2 : |P.s1 x - (P.c x * P.s1 x - P.s x * P.c1 x) * P.c x| ≤ ε
      generalize P.c x * P.s1 x - P.s x * P.c1 x = v at *
      --> v : ℝ;  b1 : |v * P.s x + P.c1 x| ≤ ε;  b2 : |P.s1 x - v * P.c x| ≤ ε
      --> ⊢ ↑2 * (cos (F x) - P.c x) ^ (2 - 1) * (-sin (F x) * v - P.c1 x) + ↑2 * (sin (F x) - P.s x) ^ (2 - 1) * (cos (F x) * v - P.s1 x) < 20.4 * η ^ 2 * 1
      push_cast
      --> ⊢ 2 * (cos (F x) - P.c x) ^ 1 * (-sin (F x) * v - P.c1 x) + 2 * (sin (F x) - P.s x) ^ 1 * (cos (F x) * v - P.s1 x) < 20.4 * η ^ 2 * 1
      linarith [sq_le (b1.trans hε), sq_le (b2.trans hε), mul_lt_mul_of_pos_left hx.2 η2,
        sq_nonneg (cos (F x) - P.c x + 4 * (v * P.s x + P.c1 x)), sq_nonneg (sin (F x) - P.s x + 4 * (P.s1 x - v * P.c x))]) hx
  --> this : (cos (F x) - P.c x) ^ 2 + (sin (F x) - P.s x) ^ 2 ≤ 20.4 * η ^ 2 * x + 28.4 * η ^ 2
  have x1 := mul_le_mul_of_nonneg_left hx.2 η2.le
  --> x1 : η ^ 2 * x ≤ η ^ 2 * 1
  constructor <;> apply abs_le_of_sq_le_sq _ (by positivity) <;>
    linarith [sq_nonneg (cos (F x) - P.c x), sq_nonneg (sin (F x) - P.s x)]

lemma exc_upper {K M d N A lam mu c s c1 s1 z w rc rs C S v η : ℝ} (hK : 1 ≤ K) (hM : 1 ≤ M) (hN : 0 < N) (hz : s = N * z)
    (hX : |C - c| ≤ η) (hY : |S - s| ≤ η) (b1 : |rc| ≤ η) (b2 : |rs| ≤ η) (b3 : |v * s + c1| ≤ η) (b4 : |s1 - v * c| ≤ η)
    (b5 : |d * N * (z ^ 2 - w)| ≤ η) (hv : |v| ≤ K) (zK : |z| ≤ K) (hS : |S| ≤ K * N)
    (m1 : A ≤ M) (m2 : N ^ 2 ≤ M) (m3 : lam ≤ M) (m4 : mu ≤ M) (m5 : d ^ 2 ≤ M) :
    Exc d N A lam mu c s c1 s1 w rc rs C S v ≤ 24 * (M * (K * η) ^ 2) := by
  have η0 := (abs_nonneg _).trans hX
  --> η0 : 0 ≤ η
  have l : η ≤ K * η := le_mul_of_one_le_left η0 hK
  have key : ∀ {a y b : ℝ}, a ≤ M → |y| ≤ b → a * y ^ 2 ≤ M * b ^ 2 := fun h1 h2 =>
    mul_le_mul h1 (sq_le h2) (sq_nonneg _) (by linarith)
  have k1 := key m1 (aadd (amul hv hY) (b3.trans l))
  --> k1 : A * (v * (S - s) + (v * s + c1)) ^ 2 ≤ M * (K * η + K * η) ^ 2
  have k2 := key m2 (asub (amul hv hX) (b4.trans l))
  --> k2 : N ^ 2 * (v * (C - c) - (s1 - v * c)) ^ 2 ≤ M * (K * η + K * η) ^ 2
  have hS' : |S / N| ≤ K := by rwa [abs_div, abs_of_pos hN, div_le_iff₀ hN]
  have k3 := key m5 (amul hY (aadd hS' zK))
  --> k3 : d ^ 2 * ((S - s) * (S / N + z)) ^ 2 ≤ M * (η * (K + K)) ^ 2
  have : d * (S ^ 2 / N - N * w) = d * (S - s) * (S / N + z) + d * N * (z ^ 2 - w) := by rw [hz]; field_simp; ring
  rw [Exc, this]
  --> ⊢ A * (-S * v - c1) ^ 2 + lam * (C - c) ^ 2 + N ^ 2 * (C * v - s1) ^ 2 + mu * (S - s) ^ 2 + (d * (S - s) * (S / N + z) + d * N * (z ^ 2 - w)) ^ 2 + 2 * rc * (C - c) + 2 * rs * (S - s) ≤ 24 * (M * (K * η) ^ 2)
  linarith only [k1, k2, k3, key m3 (hX.trans l), key m4 (hY.trans l), key hM (hX.trans l), key hM (hY.trans l),
    key hM (b1.trans l), key hM (b2.trans l), key hM (b5.trans l), sq_nonneg (rc - (C - c)), sq_nonneg (rs - (S - s)),
    sq_nonneg (d * (S - s) * (S / N + z) - d * N * (z ^ 2 - w))]

lemma inverse (G : Geo) : ∃ X : ℝ → ℝ, ContDiff ℝ (⊤ : ℕ∞) X ∧ ∀ x ∈ Icc (-1) 1, G.r0 ≤ G.r x ∧ X (G.r x) = x := by
  have hg : ContDiff ℝ (⊤ : ℕ∞) expNegInvGlue := expNegInvGlue.contDiff
  have hq := G.hq
  --> hq : 0 < G.q
  have hb := G.hb0
  --> hb : 0 ≤ G.b
  refine ⟨fun r => (r - G.p) * (G.q + G.b * r) / ((G.q + G.b * r) ^ 2 + expNegInvGlue (-r)),
    ContDiff.div (by fun_prop) (by fun_prop) fun r => ?_, fun x hx => ?_⟩
  --> r : ℝ  ⊢ (G.q + G.b * r) ^ 2 + expNegInvGlue (-r) ≠ 0
  · rcases le_or_gt 0 r with h | h
    --> h : 0 ≤ r
    · have := expNegInvGlue.nonneg (-r); /-> this : 0 ≤ expNegInvGlue (-r) -/ positivity
    --> h : r < 0
    · have := expNegInvGlue.pos_of_pos (neg_pos.2 h); /-> this : 0 < expNegInvGlue (-r) -/ positivity
  --> x : ℝ;  hx : x ∈ Icc (-1) 1
  --> ⊢ G.r0 ≤ G.r x ∧ (fun r => (r - G.p) * (G.q + G.b * r) / ((G.q + G.b * r) ^ 2 + expNegInvGlue (-r))) (G.r x) = x
  have hD := G.Dpos hx.2
  --> hD : 0 < G.D x
  have h : G.r0 ≤ G.r x := by
    rw [Geo.r, le_div_iff₀ hD, Geo.N, Geo.D]
    --> ⊢ G.r0 * (1 - G.b * x) ≤ G.p + G.q * x
    have := mul_nonneg (add_nonneg hq.le (mul_nonneg G.h0 hb)) (by linarith [hx.1] : 0 ≤ x + 1)
    --> this : 0 ≤ (G.q + G.r0 * G.b) * (x + 1)
    linarith [G.hl]
  have h0 := G.h0.trans h
  --> h0 : 0 ≤ G.r x
  have e : G.r x * (1 - G.b * x) = G.p + G.q * x := div_mul_cancel₀ _ hD.ne'
  refine ⟨h, ?_⟩
  --> ⊢ (fun r => (r - G.p) * (G.q + G.b * r) / ((G.q + G.b * r) ^ 2 + expNegInvGlue (-r))) (G.r x) = x
  simp only [expNegInvGlue.zero_of_nonpos (neg_nonpos.2 h0)]
  --> ⊢ (G.r x - G.p) * (G.q + G.b * G.r x) / ((G.q + G.b * G.r x) ^ 2 + 0) = x
  rw [div_eq_iff (by positivity)]
  --> ⊢ (G.r x - G.p) * (G.q + G.b * G.r x) = x * ((G.q + G.b * G.r x) ^ 2 + 0)
  linear_combination (G.q + G.b * G.r x) * e

theorem upper {K M η : ℝ} (hK : 1 ≤ K) (hM : 1 ≤ M) (η0 : 0 < η) (hε : ε ≤ η) (η1 : η ≤ 0.01)
    (hq : 1 ≤ K * G.q) (hr : G.r0 = 0 ∨ 1 ≤ K * G.r0) (hd : G.d ^ 2 ≤ M)
    (B : ∀ x ∈ Icc (-1) 1, |P.c x * P.s1 x - P.s x * P.c1 x| ≤ K ∧ |P.z x| ≤ K ∧ -0.5 ≤ P.s x ∧
      G.A x ≤ M ∧ P.lam x ≤ M ∧ P.mu x ≤ M) :
    UpperStep G.r0 G.r1 n0 n1 η (E + 5000 * M * K ^ 4 * η ^ 2 / G.d) := by
  intro φ a hφ hR
  --> φ a : ℝ;  hφ : n0.Close φ η;  hR : Reach G.r0 φ (a + n0.lin (cos φ) (sin φ))
  --> ⊢ ∃ ψ, n1.Close ψ (8 * η) ∧ Reach G.r1 ψ (a + (E + 5000 * M * K ^ 4 * η ^ 2 / G.d) + n1.lin (cos ψ) (sin ψ))
  obtain ⟨F, sF, F0, dF, near⟩ := P.follow hφ η0 hε
  --> F : ℝ → ℝ;  sF : ContDiff ℝ (↑⊤) F;  F0 : F (-1) = φ
  --> dF : ∀ (x : ℝ), HasDerivAt F (P.c x * P.s1 x - P.s x * P.c1 x) x
  --> near : ∀ x ∈ Icc (-1) 1, |cos (F x) - P.c x| ≤ 7 * η ∧ |sin (F x) - P.s x| ≤ 7 * η
  obtain ⟨X, sX, hX⟩ := inverse G
  --> X : ℝ → ℝ;  sX : ContDiff ℝ (↑⊤) X;  hX : ∀ x ∈ Icc (-1) 1, G.r0 ≤ G.r x ∧ X (G.r x) = x
  have i0 : (-1 : ℝ) ∈ Icc (-1 : ℝ) 1 := by norm_num
  have i1 : (1 : ℝ) ∈ Icc (-1 : ℝ) 1 := by norm_num
  have no : ∀ x ∈ Icc (-1 : ℝ) 1, sin (F x) ≠ -1 := fun x hx e => by
    --> x : ℝ;  hx : x ∈ Icc (-1) 1;  e : sin (F x) = -1  ⊢ False
    linarith [(abs_le.1 (near x hx).2).1, (B x hx).2.2.1]
  refine ⟨F 1, ⟨⟨?_, ?_⟩, aof (aadd (near 1 i1).1 P.e1.1) (by ring) (by linarith),
    aof (aadd (near 1 i1).2 P.e1.2.1) (by ring) (by linarith)⟩, fun δ δ0 => ?_⟩
  --> ⊢ -(π / 2) < F 1
  · by_contra c
    --> c : ¬-(π / 2) < F 1  ⊢ False
    obtain ⟨x, hx, e⟩ := intermediate_value_Icc' i0.2 sF.continuous.continuousOn ⟨not_lt.1 c, F0 ▸ hφ.1.1.le⟩
    --> x : ℝ;  hx : x ∈ Icc (-1) 1;  e : F x = -(π / 2)
    exact no x hx (by simp [e])
  --> ⊢ F 1 < 3 * π / 2
  · by_contra c
    --> c : ¬F 1 < 3 * π / 2  ⊢ False
    obtain ⟨x, hx, e⟩ := intermediate_value_Icc i0.2 sF.continuous.continuousOn ⟨F0 ▸ hφ.1.2.le, not_lt.1 c⟩
    --> x : ℝ;  hx : x ∈ Icc (-1) 1;  e : F x = 3 * π / 2
    exact no x hx (by rw [e, show 3 * π / 2 = π / 2 + π by ring]; /-> ⊢ sin (π / 2 + π) = -1 -/ simp)
  --> δ : ℝ;  δ0 : δ > 0  ⊢ ∃ f, Good f ∧ f G.r1 = F 1 ∧ En f G.r1 ≤ … + n1.lin (cos (F 1)) (sin (F 1)) + δ
  obtain ⟨h, gh, e1, e2⟩ := Reach.glue (g := fun r => F (X r)) (a := G.r0) (e := a + n0.lin (cos φ) (sin φ))
    (by have := (hX _ i0).2; rw [G.rl] at this; simpa only [this, F0] using hR) G.h0 (sF.comp sX) δ0
  --> h : ℝ → ℝ;  gh : Good h;  e1 : ∀ (r : ℝ), G.r0 ≤ r → h r = F (X r)
  --> e2 : En h G.r0 ≤ a + n0.lin (cos φ) (sin φ) + δ
  have hF : ∀ x ∈ Icc (-1 : ℝ) 1, h (G.r x) = F x := fun x hx => by rw [e1 _ (hX x hx).1, (hX x hx).2]
  refine ⟨h, gh, G.rr ▸ hF 1 i1, ?_⟩
  --> ⊢ En h G.r1 ≤ a + (E + 5000 * M * K ^ 4 * η ^ 2 / G.d) + n1.lin (cos (F 1)) (sin (F 1)) + δ
  have KK : K ≤ K ^ 2 := le_self_pow₀ hK (by norm_num)
  have K0 : 0 ≤ K := by linarith
  have m := mvt (a := -1) (b := 1) (K := 24 * (M * (K ^ 2 * (7 * η)) ^ 2)) (g := P.H h fun x => sin (F x)) (by norm_num)
    (fun x hx => (P.Hcont gh hx.2 (dF x).sin.continuousAt).continuousWithinAt)
    (fun x hx => by
      --> x : ℝ;  hx : x ∈ Ioo (-1) 1
      --> ⊢ ∃ g', HasDerivWithinAt (P.H h fun x => sin (F x)) g' (Ioi x) x ∧ g' ≤ 24 * (M * (K ^ 2 * (7 * η)) ^ 2)
      have ix := Ioo_subset_Icc_self hx
      --> ix : x ∈ Icc (-1) 1
      have t := (dF x).congr_of_eventuallyEq (Filter.eventually_of_mem (Icc_mem_nhds hx.1 hx.2) hF)
      --> t : HasDerivAt (fun x => h (G.r x)) (P.c x * P.s1 x - P.s x * P.c1 x) x
      refine ⟨_, P.Hder gh hx (.inl rfl) t (by simp [hF x ix]) (by simpa only [hF x ix, one_mul] using (dF x).sin.hasDerivWithinAt), ?_⟩
      --> ⊢ Exc G.d (G.N x) (G.A x) (P.lam x) (P.mu x) (P.c x) (P.s x) (P.c1 x) (P.s1 x) (P.w x) (P.rc x) (P.rs x) (cos (h (G.r x))) (sin (F x)) (1 * (P.c x * P.s1 x - P.s x * P.c1 x)) ≤ 24 * (M * (K ^ 2 * (7 * η)) ^ 2)
      obtain ⟨b1, b2, b3, b4, b5⟩ := P.small x ix
      --> b1 : |P.rc x| ≤ ε;  b2 : |P.rs x| ≤ ε;  b3 : |(P.c x * P.s1 x - P.s x * P.c1 x) * P.s x + P.c1 x| ≤ ε
      --> b4 : |P.s1 x - (P.c x * P.s1 x - P.s x * P.c1 x) * P.c x| ≤ ε
      --> b5 : |G.d * G.N x * (P.z x ^ 2 - P.w x)| ≤ ε
      obtain ⟨c1, c2, -, c3, c4, c5⟩ := B x ix
      --> c1 : |P.c x * P.s1 x - P.s x * P.c1 x| ≤ K;  c2 : |P.z x| ≤ K;  c3 : G.A x ≤ M;  c4 : P.lam x ≤ M
      --> c5 : P.mu x ≤ M
      have l : ε ≤ 7 * η := by linarith
      rw [hF x ix, one_mul]
      --> ⊢ Exc G.d (G.N x) (G.A x) (P.lam x) (P.mu x) (P.c x) (P.s x) (P.c1 x) (P.s1 x) (P.w x) (P.rc x) (P.rs x) (cos (F x)) (sin (F x)) (P.c x * P.s1 x - P.s x * P.c1 x) ≤ 24 * (M * (K ^ 2 * (7 * η)) ^ 2)
      refine exc_upper (hK.trans KK) hM (G.Npos hx.1) (P.hz x) (near x ix).1 (near x ix).2 (b1.trans l) (b2.trans l)
        (b3.trans l) (b4.trans l) (b5.trans l) (c1.trans KK) (c2.trans KK) ?_ c3
        (by unfold Geo.A at c3; linarith [sq_nonneg (G.D x)]) c4 c5 hd
      --> ⊢ |sin (F x)| ≤ K ^ 2 * G.N x
      have s1 := (abs_sin_sub_sin_le _ _).trans (norm_image_sub_le_of_norm_deriv_le_segment'
        (fun x _ => (dF x).hasDerivWithinAt) (fun x hx => (B x (Ico_subset_Icc_self hx)).1) x ix)
      --> s1 : |sin (F x) - sin (F (-1))| ≤ K * (x - -1)
      have s2 : |sin (F (-1))| ≤ K * G.r0 := by
        rcases hr with c | c
        --> c : G.r0 = 0
        · rw [c] at hR; /-> hR : Reach 0 φ (a + n0.lin (cos φ) (sin φ)) -/ simp [F0, hR.zero, c]
        --> c : 1 ≤ K * G.r0
        · exact (abs_sin_le_one _).trans c
      refine aof (aadd s1 s2) (by ring) ?_
      --> ⊢ K * (x - -1) + K * G.r0 ≤ K ^ 2 * G.N x
      rw [Geo.N, show G.p = G.q + G.r0 * (1 + G.b) by linarith [G.hl]]
      --> ⊢ K * (x - -1) + K * G.r0 ≤ K ^ 2 * (G.q + G.r0 * (1 + G.b) + G.q * x)
      linarith [mul_le_mul_of_nonneg_right KK G.h0, mul_nonneg (sq_nonneg K) (mul_nonneg G.h0 G.hb0),
        mul_le_mul_of_nonneg_right hq (mul_nonneg K0 (by linarith [hx.1] : 0 ≤ x + 1))])
  --> m : P.H h (fun x => sin (F x)) 1 - P.H h (fun x => sin (F x)) (-1) ≤ (1 - -1) * (24 * (M * (K ^ 2 * (7 * η)) ^ 2))
  simp only [H, hF _ i0, hF _ i1] at m
  --> m : G.d * En h (G.r 1) - (G.A 1 * P.c1 1 * (2 * cos (F 1) - P.c 1) + G.N 1 ^ 2 * P.s1 1 * (2 * sin (F 1) - P.s 1) + P.Ip 1) - (G.d * En h (G.r (-1)) - (G.A (-1) * P.c1 (-1) * (2 * cos (F (-1)) - P.c (-1)) + G.N (-1) ^ 2 * P.s1 (-1) * (2 * sin (F (-1)) - P.s (-1)) + P.Ip (-1))) ≤ …
  have j1 := (abs_le.1 (amul (P.e1.2.2.1.trans hε) (near _ i1).1)).2
  --> j1 : (G.A 1 * P.c1 1 - G.d * n1.Pc) * (cos (F 1) - P.c 1) ≤ η * (7 * η)
  have j2 := (abs_le.1 (amul (P.e1.2.2.2.trans hε) (near _ i1).2)).2
  --> j2 : (G.N 1 ^ 2 * P.s1 1 - G.d * n1.Ps) * (sin (F 1) - P.s 1) ≤ η * (7 * η)
  have j3 := (abs_le.1 (amul (P.e0.2.2.1.trans hε) (near _ i0).1)).1
  --> j3 : -(η * (7 * η)) ≤ (G.A (-1) * P.c1 (-1) - G.d * n0.Pc) * (cos (F (-1)) - P.c (-1))
  have j4 := (abs_le.1 (amul (P.e0.2.2.2.trans hε) (near _ i0).2)).1
  --> j4 : -(η * (7 * η)) ≤ (G.N (-1) ^ 2 * P.s1 (-1) - G.d * n0.Ps) * (sin (F (-1)) - P.s (-1))
  rw [F0] at m j3 j4
  --> m : … - (G.d * En h (G.r (-1)) - (G.A (-1) * P.c1 (-1) * (2 * cos φ - P.c (-1)) + G.N (-1) ^ 2 * P.s1 (-1) * (2 * sin φ - P.s (-1)) + P.Ip (-1))) ≤ …
  --> j3 : -(η * (7 * η)) ≤ (G.A (-1) * P.c1 (-1) - G.d * n0.Pc) * (cos φ - P.c (-1))
  --> j4 : -(η * (7 * η)) ≤ (G.N (-1) ^ 2 * P.s1 (-1) - G.d * n0.Ps) * (sin φ - P.s (-1))
  rw [G.rl, G.rr] at m
  --> m : G.d * En h G.r1 - … - (G.d * En h G.r0 - …) ≤ …
  have k1 : ε ^ 2 ≤ η ^ 2 := pow_le_pow_left₀ ((abs_nonneg _).trans P.e0.1) hε 2
  have k2 := mul_le_mul_of_nonneg_right (one_le_mul_of_one_le_of_one_le hM (one_le_pow₀ hK (n := 4))) (sq_nonneg η)
  --> k2 : 1 * η ^ 2 ≤ M * K ^ 4 * η ^ 2
  have k3 := mul_div_cancel₀ (5000 * M * K ^ 4 * η ^ 2) G.dpos.ne'
  --> k3 : G.d * (5000 * M * K ^ 4 * η ^ 2 / G.d) = 5000 * M * K ^ 4 * η ^ 2
  have k4 := mul_le_mul_of_nonneg_left e2 G.dpos.le
  --> k4 : G.d * En h G.r0 ≤ G.d * (a + n0.lin (cos φ) (sin φ) + δ)
  apply le_of_mul_le_mul_left _ G.dpos
  --> ⊢ G.d * En h G.r1 ≤ G.d * (a + (E + 5000 * M * K ^ 4 * η ^ 2 / G.d) + n1.lin (cos (F 1)) (sin (F 1)) + δ)
  unfold Node.lin at *
  --> hR : Reach G.r0 φ (a + (2 * n0.Pc * cos φ + 2 * n0.Ps * sin φ))
  --> e2 : En h G.r0 ≤ a + (2 * n0.Pc * cos φ + 2 * n0.Ps * sin φ) + δ
  --> k4 : G.d * En h G.r0 ≤ G.d * (a + (2 * n0.Pc * cos φ + 2 * n0.Ps * sin φ) + δ)
  --> ⊢ G.d * En h G.r1 ≤ G.d * (… + (2 * n1.Pc * cos (F 1) + 2 * n1.Ps * sin (F 1)) + δ)
  linarith only [m, j1, j2, j3, j4, k1, k2, k3, k4, (abs_le.1 P.hE).2, sq_nonneg η]

end Sol

/-! ## All the pieces together -/

lemma last {R a u P t : ℝ} (hR : 0 < R) (ha : -R / 2 ≤ a) (hu : |u| ≤ t) (hP : |P| ≤ R * t) (X : ℝ) :
    -(5 * R * t ^ 2) ≤ R * X ^ 2 + a * (X - u) ^ 2 + 2 * P * X := by
  obtain ⟨y, rfl⟩ : ∃ y, P = R * y := ⟨P / R, by field_simp⟩
  --> ⊢ -(5 * R * t ^ 2) ≤ R * X ^ 2 + a * (X - u) ^ 2 + 2 * (R * y) * X
  rw [abs_mul, abs_of_pos hR] at hP
  --> hP : R * |y| ≤ R * t
  have hy := le_of_mul_le_mul_left hP hR
  --> hy : |y| ≤ t
  have : -(5 * t ^ 2) ≤ X ^ 2 - (X - u) ^ 2 / 2 + 2 * y * X := by
    linarith [sq_le hu, sq_le (aadd (aadd hy hy) hu), sq_nonneg (X + 2 * y + u)]
  linarith [mul_le_mul_of_nonneg_left this hR.le, mul_le_mul_of_nonneg_right ha (sq_nonneg (X - u))]

theorem assemble {J : ℕ} {r E lo up : ℕ → ℝ} {n : ℕ → Node} {ε t T tol : ℝ} (ε0 : 0 < ε)
    (hL : ∀ j < J, LowerStep (r j) (r (j + 1)) (n j) (n (j + 1)) (E j - lo j))
    (hU : ∀ j < J, UpperStep (r j) (r (j + 1)) (n j) (n (j + 1)) (8 ^ j * ε) (E j + up j))
    (pos : ∀ j < J, 0 ≤ lo j ∧ 0 ≤ up j) (r0 : r 0 = 0) (r1 : 1 ≤ r J)
    (h0 : (n 0).c = -1 ∧ (n 0).s = 0 ∧ (n 0).Pc = 0) (ha : -r J / 2 ≤ (n J).al ∧ -r J / 2 ≤ (n J).be)
    (t1 : |(n J).c - 1| ≤ t) (t2 : |(n J).s| ≤ t) (t3 : |(n J).Pc| ≤ r J * t) (t4 : |(n J).Ps| ≤ r J * t)
    (t5 : t + 8 ^ J * ε ≤ 0.01)
    (hT : |∑ j ∈ Finset.range J, E j + 2 * (n J).Pc - T| + ∑ j ∈ Finset.range J, lo j + ∑ j ∈ Finset.range J, up j
      + r J * (40 + 16 * pionMass ^ 2 * r J ^ 2) * (t + 8 ^ J * ε) ^ 2 ≤ tol) {A B : ℝ}
    (hA : A * (3 * π) ≤ T - tol) (hB : T + tol < B * (3 * π)) : Claim A ∧ ¬Claim B := by
  have R0 : 0 < r J := by linarith
  have t0 := (abs_nonneg _).trans t1
  --> t0 : 0 ≤ t
  have p1 := Finset.sum_nonneg fun j hj => (pos j (Finset.mem_range.1 hj)).1
  --> p1 : 0 ≤ ∑ i ∈ Finset.range J, lo i
  have p2 := Finset.sum_nonneg fun j hj => (pos j (Finset.mem_range.1 hj)).2
  --> p2 : 0 ≤ ∑ i ∈ Finset.range J, up i
  have tη : t ≤ t + 8 ^ J * ε := le_add_of_nonneg_right (by positivity)
  obtain ⟨T1, T2⟩ := abs_le.1 (le_refl |∑ j ∈ Finset.range J, E j + 2 * (n J).Pc - T|)
  --> T1 : -|∑ j ∈ Finset.range J, E j + 2 * (n J).Pc - T| ≤ ∑ j ∈ Finset.range J, E j + 2 * (n J).Pc - T
  --> T2 : ∑ j ∈ Finset.range J, E j + 2 * (n J).Pc - T ≤ |∑ j ∈ Finset.range J, E j + 2 * (n J).Pc - T|
  constructor
  --> ⊢ Claim A
  · intro f sf cf f0
    --> f : ℝ → ℝ;  sf : ContDiff ℝ (↑⊤) f;  cf : HasCompactSupport f;  f0 : f 0 = π
    --> ⊢ A ≤ ∫ (r : ℝ) in Ioi 0, energyDensity r (f r) (deriv f r)
    have hf : Good f := ⟨sf, f0⟩
    have ind : ∀ j ≤ J, ∑ i ∈ Finset.range j, (E i - lo i) ≤ En f (r j) - (n j).pot (f (r j)) := by
      intro j
      --> j : ℕ  ⊢ j ≤ J → ∑ i ∈ Finset.range j, (E i - lo i) ≤ En f (r j) - (n j).pot (f (r j))
      induction j with
      --> ⊢ 0 ≤ J → ∑ i ∈ Finset.range 0, (E i - lo i) ≤ En f (r 0) - (n 0).pot (f (r 0))
      | zero => simp [r0, f0, En, Node.pot, Node.lin, h0]
      --> ih : j ≤ J → ∑ i ∈ Finset.range j, (E i - lo i) ≤ En f (r j) - (n j).pot (f (r j))
      --> ⊢ j + 1 ≤ J → ∑ i ∈ Finset.range (j + 1), (E i - lo i) ≤ En f (r (j + 1)) - (n (j + 1)).pot (f (r (j + 1)))
      | succ j ih => intro hj; rw [Finset.sum_range_succ]; /-> hj : j + 1 ≤ J  ⊢ ∑ x ∈ Finset.range j, (E x - lo x) + (E j - lo j) ≤ En f (r (j + 1)) - (n (j + 1)).pot (f (r (j + 1))) -/ linarith [ih (by omega), hL j hj f hf]
    refine le_trans ?_ (tail_lower hf cf R0.le)
    --> ⊢ A ≤ (En f (r J) + 2 * r J * (1 - cos (f (r J)))) / (3 * π)
    rw [le_div_iff₀ (by positivity)]
    --> ⊢ A * (3 * π) ≤ En f (r J) + 2 * r J * (1 - cos (f (r J)))
    have k := ind J le_rfl
    --> k : ∑ i ∈ Finset.range J, (E i - lo i) ≤ En f (r J) - (n J).pot (f (r J))
    rw [Finset.sum_sub_distrib, Node.pot, Node.lin] at k
    --> k : ∑ x ∈ Finset.range J, E x - ∑ x ∈ Finset.range J, lo x ≤ En f (r J) - (2 * (n J).Pc * cos (f (r J)) + 2 * (n J).Ps * |sin (f (r J))| + (n J).al * (cos (f (r J)) - (n J).c) ^ 2 + (n J).be * (|sin (f (r J))| - (n J).s) ^ 2)
    have k1 := last R0 ha.1 t1 t3 (cos (f (r J)) - 1)
    --> k1 : -(5 * r J * t ^ 2) ≤ r J * (cos (f (r J)) - 1) ^ 2 + (n J).al * (cos (f (r J)) - 1 - ((n J).c - 1)) ^ 2 + 2 * (n J).Pc * (cos (f (r J)) - 1)
    have k2 := last R0 ha.2 t2 t4 |sin (f (r J))|
    --> k2 : -(5 * r J * t ^ 2) ≤ r J * |sin (f (r J))| ^ 2 + (n J).be * (|sin (f (r J))| - (n J).s) ^ 2 + 2 * (n J).Ps * |sin (f (r J))|
    have k3 : r J * (|sin (f (r J))| ^ 2 + cos (f (r J)) ^ 2) = r J := by simp
    have k4 : r J * (10 + 0) * t ^ 2 ≤ r J * (40 + 16 * pionMass ^ 2 * r J ^ 2) * (t + 8 ^ J * ε) ^ 2 := by
      gcongr
      --> ⊢ 10 ≤ 40
      · norm_num
      --> ⊢ 0 ≤ 16 * pionMass ^ 2 * r J ^ 2
      · positivity
    linarith
  --> ⊢ ¬Claim B
  · have ind : ∀ j ≤ J, ∃ φ, (n j).Close φ (8 ^ j * ε) ∧
        Reach (r j) φ (∑ i ∈ Finset.range j, (E i + up i) + (n j).lin (cos φ) (sin φ)) := by
      intro j
      --> j : ℕ
      --> ⊢ j ≤ J → ∃ φ, (n j).Close φ (8 ^ j * ε) ∧ Reach (r j) φ (∑ i ∈ Finset.range j, (E i + up i) + (n j).lin (cos φ) (sin φ))
      induction j with
      | zero =>
        --> ⊢ 0 ≤ J → ∃ φ, (n 0).Close φ (8 ^ 0 * ε) ∧ Reach (r 0) φ (∑ i ∈ Finset.range 0, (E i + up i) + (n 0).lin (cos φ) (sin φ))
        refine fun _ => ⟨π, ⟨⟨by linarith [pi_pos], by linarith [pi_pos]⟩, by simp [h0, ε0.le]⟩,
          fun η η0 => ⟨fun _ => π, ⟨contDiff_const, rfl⟩, rfl, by simp [r0, En, Node.lin, h0, η0.le]⟩⟩
      | succ j ih =>
        --> ih : j ≤ J → ∃ φ, (n j).Close φ (8 ^ j * ε) ∧ Reach (r j) φ (∑ i ∈ Finset.range j, (E i + up i) + (n j).lin (cos φ) (sin φ))
        --> ⊢ j + 1 ≤ J → ∃ φ, (n (j + 1)).Close φ (8 ^ (j + 1) * ε) ∧ Reach (r (j + 1)) φ (∑ i ∈ Finset.range (j + 1), (E i + up i) + (n (j + 1)).lin (cos φ) (sin φ))
        intro hj
        --> hj : j + 1 ≤ J
        obtain ⟨φ, h1, h2⟩ := ih (by omega)
        --> φ : ℝ;  h1 : (n j).Close φ (8 ^ j * ε)
        --> h2 : Reach (r j) φ (∑ i ∈ Finset.range j, (E i + up i) + (n j).lin (cos φ) (sin φ))
        rw [Finset.sum_range_succ, pow_succ', mul_assoc]
        --> ⊢ ∃ φ, (n (j + 1)).Close φ (8 * (8 ^ j * ε)) ∧ Reach (r (j + 1)) φ (∑ x ∈ Finset.range j, (E x + up x) + (E j + up j) + (n (j + 1)).lin (cos φ) (sin φ))
        exact hU j hj _ _ h1 h2
    obtain ⟨φ, ⟨h1, h2, h3⟩, h4⟩ := ind J le_rfl
    --> φ : ℝ;  h4 : Reach (r J) φ (∑ i ∈ Finset.range J, (E i + up i) + (n J).lin (cos φ) (sin φ))
    --> h1 : φ ∈ Ioo (-(π / 2)) (3 * π / 2);  h2 : |cos φ - (n J).c| ≤ 8 ^ J * ε
    --> h3 : |sin φ - (n J).s| ≤ 8 ^ J * ε
    refine tail_upper h4 r1 ?_
    --> ⊢ ∑ i ∈ Finset.range J, (E i + up i) + (n J).lin (cos φ) (sin φ) + r J * (φ ^ 2 * (9 + 4 * pionMass ^ 2 * r J ^ 2)) < B * (3 * π)
    have c1 : |cos φ - 1| ≤ t + 8 ^ J * ε := aof (aadd t1 h2) (by ring) le_rfl
    have c2 : |sin φ| ≤ t + 8 ^ J * ε := aof (aadd t2 h3) (by ring) le_rfl
    generalize t + 8 ^ J * ε = η at *
    --> η : ℝ;  t5 : η ≤ 1e-2;  hT : … + … * η ^ 2 ≤ tol;  tη : t ≤ η;  c1 : |cos φ - 1| ≤ η
    --> c2 : |sin φ| ≤ η
    have c3 : |φ| ≤ π / 2 := abs_le.2 ⟨h1.1.le, by
      --> ⊢ φ ≤ π / 2
      by_contra c
      --> c : ¬φ ≤ π / 2  ⊢ False
      linarith [cos_nonpos_of_pi_div_two_le_of_le (not_le.1 c).le (by linarith [h1.2]), (abs_le.1 c1).1]⟩
    have c4 : |φ| ≤ 2 * η := by
      have : 1 / 2 ≤ 2 / π := by rw [le_div_iff₀ pi_pos]; /-> ⊢ 1 / 2 * π ≤ 2 -/ linarith [pi_le_four]
      linarith [mul_abs_le_abs_sin c3, mul_le_mul_of_nonneg_right this (abs_nonneg φ)]
    have l := mul_le_mul_of_nonneg_left tη R0.le
    --> l : r J * t ≤ r J * η
    rw [Finset.sum_add_distrib, Node.lin]
    --> ⊢ ∑ x ∈ Finset.range J, E x + ∑ x ∈ Finset.range J, up x + (2 * (n J).Pc * cos φ + 2 * (n J).Ps * sin φ) + … < B * (3 * π)
    linarith [(abs_le.1 (amul (t3.trans l) c1)).2, (abs_le.1 (amul (t4.trans l) c2)).2,
      mul_le_mul_of_nonneg_right (sq_le c4) (by positivity : 0 ≤ r J * (9 + 4 * pionMass ^ 2 * r J ^ 2))]

end Sk
end

/-! ## Polynomials whose coefficients are sums of limbs, and their Toom–Cook products -/

noncomputable section
namespace Sk
open Finset Polynomial

/-- The array `a` holds the polynomial `P`, which has at most `n` terms, in `L` limbs. -/
structure Rep (L n : ℕ) (a : ℕ → ℕ → ℝ) (P : ℝ[X]) : Prop where
  co : ∀ k, P.coeff k = ∑ l ∈ range L, a k l
  ze : ∀ k, n ≤ k → ∀ l < L, a k l = 0

/-- `P` has at most `n` terms, and the sum of their absolute values is at most `ε`. -/
structure Nm (n : ℕ) (ε : ℝ) (P : ℝ[X]) : Prop where
  ze : ∀ k, n ≤ k → P.coeff k = 0
  le : ∑ k ∈ range n, |P.coeff k| ≤ ε

def sp (w : ℕ → ℝ) (n : ℕ) : ℝ[X] := ∑ i ∈ range n, C (w i) * X ^ i

lemma sp_coeff (w : ℕ → ℝ) (n k : ℕ) : (sp w n).coeff k = if k < n then w k else 0 := by simp [sp]

lemma sp_eval (w : ℕ → ℝ) (n : ℕ) (x : ℝ) : (sp w n).eval x = ∑ i ∈ range n, w i * x ^ i := by
  simp [sp, eval_finsetSum]

lemma eval_range {P : ℝ[X]} {n : ℕ} (h : ∀ k, n ≤ k → P.coeff k = 0) (x : ℝ) :
    P.eval x = ∑ i ∈ range n, P.coeff i * x ^ i := by
  rw [← sp_eval]; congr 1; ext k; rw [sp_coeff]; split_ifs with c
  exacts [rfl, h k (not_lt.1 c)]

lemma sum_pow_le (w : ℕ → ℝ) (n : ℕ) {x : ℝ} (hx : |x| ≤ 1) : |∑ i ∈ range n, w i * x ^ i| ≤ ∑ i ∈ range n, |w i| :=
  (abs_sum_le_sum_abs _ _).trans (sum_le_sum fun i _ => by
    --> ⊢ |w i * x ^ i| ≤ |w i|
    rw [abs_mul, abs_pow]; /-> ⊢ |w i| * |x| ^ i ≤ |w i| -/ exact mul_le_of_le_one_right (abs_nonneg _) (pow_le_one₀ (abs_nonneg _) hx))

lemma Nm.val {n ε P} (h : Nm n ε P) {x : ℝ} (hx : |x| ≤ 1) : |P.eval x| ≤ ε := by
  rw [eval_range h.ze]; /-> ⊢ |∑ i ∈ range n, P.coeff i * x ^ i| ≤ ε -/ exact (sum_pow_le _ _ hx).trans h.le

lemma Nm.der {n ε P} (h : Nm n ε P) : Nm n (n * ε) (derivative P) := by
  refine ⟨fun k hk => by rw [coeff_derivative, h.ze _ (by omega), zero_mul], ?_⟩
  --> ⊢ ∑ k ∈ range n, |(derivative P).coeff k| ≤ ↑n * ε
  have : ∑ k ∈ range n, |P.coeff (k + 1)| ≤ ε := by
    have := sum_range_succ' (fun k => |P.coeff k|) n
    --> this : ∑ k ∈ range (n + 1), |P.coeff k| = ∑ k ∈ range n, |P.coeff (k + 1)| + |P.coeff 0|
    rw [sum_range_succ, h.ze n le_rfl, abs_zero] at this
    --> this : ∑ x ∈ range n, |P.coeff x| + 0 = ∑ k ∈ range n, |P.coeff (k + 1)| + |P.coeff 0|
    linarith [h.le, abs_nonneg (P.coeff 0)]
  refine le_trans ?_ (mul_le_mul_of_nonneg_left this n.cast_nonneg)
  --> ⊢ ∑ k ∈ range n, |(derivative P).coeff k| ≤ ↑n * ∑ k ∈ range n, |P.coeff (k + 1)|
  rw [mul_sum]
  --> ⊢ ∑ k ∈ range n, |(derivative P).coeff k| ≤ ∑ i ∈ range n, ↑n * |P.coeff (i + 1)|
  refine sum_le_sum fun k hk => ?_
  --> k : ℕ;  hk : k ∈ range n  ⊢ |(derivative P).coeff k| ≤ ↑n * |P.coeff (k + 1)|
  rw [coeff_derivative, abs_mul, mul_comm, abs_of_nonneg (by positivity)]
  --> ⊢ (↑k + 1) * |P.coeff (k + 1)| ≤ ↑n * |P.coeff (k + 1)|
  gcongr
  --> ⊢ ↑k + 1 ≤ ↑n
  exact_mod_cast mem_range.1 hk

lemma Nm.add {n ε δ P Q} (h : Nm n ε P) (g : Nm n δ Q) : Nm n (ε + δ) (P + Q) :=
  ⟨fun k hk => by simp [h.ze k hk, g.ze k hk], le_trans (by
    --> ⊢ ∑ k ∈ range n, |(P + Q).coeff k| ≤ ∑ k ∈ range n, |P.coeff k| + ∑ k ∈ range n, |Q.coeff k|
    rw [← sum_add_distrib]; exact sum_le_sum fun k _ => by rw [coeff_add]; exact abs_add_le _ _) (add_le_add h.le g.le)⟩

lemma sum_blocks (f : ℕ → ℝ) (M B : ℕ) : ∑ i ∈ range (M * B), f i = ∑ K ∈ range M, ∑ i ∈ range B, f (K * B + i) := by
  induction M with
  | zero => simp
  | succ M ih => rw [Nat.succ_mul, sum_range_add, ih, sum_range_succ]

lemma sum_lt (f : ℕ → ℝ) (n m : ℕ) : ∑ i ∈ range n, (if i < m then f i else 0) = ∑ i ∈ range (min n m), f i := by
  rw [← sum_filter]; congr 1; ext i; simp

namespace Rep
variable {L n m : ℕ} {a b : ℕ → ℕ → ℝ} {P Q : ℝ[X]}

lemma cz (h : Rep L n a P) (k : ℕ) (hk : n ≤ k) : P.coeff k = 0 := by
  rw [h.co]; /-> ⊢ ∑ l ∈ range L, a k l = 0 -/ exact sum_eq_zero fun l hl => h.ze k hk l (mem_range.1 hl)

lemma ex (h : ∀ k, n ≤ k → ∀ l < L, a k l = 0) : ∃ P, Rep L n a P :=
  ⟨sp (fun k => ∑ l ∈ range L, a k l) n, fun k => by
    --> ⊢ (sp (fun k => ∑ l ∈ range L, a k l) n).coeff k = ∑ l ∈ range L, a k l
    rw [sp_coeff]; split_ifs with c
    --> c : k < n  ⊢ ∑ l ∈ range L, a k l = ∑ l ∈ range L, a k l
    exacts [rfl, (sum_eq_zero fun l hl => h k (not_lt.1 c) l (mem_range.1 hl)).symm], h⟩

lemma mono (h : Rep L n a P) (m : ℕ) (hm : n ≤ m := by omega) : Rep L m a P := ⟨h.co, fun k hk => h.ze k (by omega)⟩

lemma unique (h : Rep L n a P) (g : Rep L n b Q) (e : ∀ k < n, ∀ l < L, a k l = b k l) : P = Q := by
  ext k
  --> k : ℕ  ⊢ P.coeff k = Q.coeff k
  rcases lt_or_ge k n with c | c
  --> c : k < n
  · rw [h.co, g.co]; /-> ⊢ ∑ l ∈ range L, a k l = ∑ l ∈ range L, b k l -/ exact sum_congr rfl fun l hl => e k c l (mem_range.1 hl)
  --> c : n ≤ k
  · rw [h.cz k c, g.cz k c]

lemma add (h : Rep L n a P) (g : Rep L n b Q) : Rep L n (fun k l => a k l + b k l) (P + Q) :=
  ⟨fun k => by simp [h.co, g.co, sum_add_distrib], fun k hk l hl => by simp [h.ze k hk l hl, g.ze k hk l hl]⟩

lemma sub (h : Rep L n a P) (g : Rep L n b Q) : Rep L n (fun k l => a k l - b k l) (P - Q) :=
  ⟨fun k => by simp [h.co, g.co], fun k hk l hl => by simp [h.ze k hk l hl, g.ze k hk l hl]⟩

lemma neg (h : Rep L n a P) : Rep L n (fun k l => -a k l) (-P) :=
  ⟨fun k => by simp [h.co], fun k hk l hl => by simp [h.ze k hk l hl]⟩

lemma smul (h : Rep L n a P) (c : ℝ) : Rep L n (fun k l => c * a k l) (C c * P) :=
  ⟨fun k => by simp [h.co, mul_sum], fun k hk l hl => by simp [h.ze k hk l hl]⟩

lemma der (h : Rep L n a P) : Rep L n (fun k l => ((k + 1 : ℕ) : ℝ) * a (k + 1) l) (derivative P) :=
  ⟨fun k => by rw [coeff_derivative, h.co, mul_comm, mul_sum]; simp, fun k hk l hl => by simp [h.ze (k + 1) (by omega) l hl]⟩

lemma conv (h : Rep L n a P) (w : ℕ → ℝ) (m : ℕ) :
    Rep L (n + m) (fun k l => ∑ i ∈ range (min (k + 1) m), w i * a (k - i) l) (sp w m * P) := by
  refine ⟨fun k => ?_, fun k hk l hl => sum_eq_zero fun i hi => ?_⟩
  --> k : ℕ  ⊢ (sp w m * P).coeff k = ∑ l ∈ range L, ∑ i ∈ range (min (k + 1) m), w i * a (k - i) l
  · rw [coeff_mul, Nat.sum_antidiagonal_eq_sum_range_succ_mk, sum_comm, ← sum_lt]
    --> ⊢ ∑ k_1 ∈ range k.succ, (sp w m).coeff (k_1, k - k_1).1 * P.coeff (k_1, k - k_1).2 = ∑ i ∈ range (k + 1), if i < m then ∑ x ∈ range L, w i * a (k - i) x else 0
    exact sum_congr rfl fun i _ => by simp only [sp_coeff, h.co, ite_mul, zero_mul, ← mul_sum]
  --> k : ℕ;  hk : n + m ≤ k;  l : ℕ;  hl : l < L;  i : ℕ;  hi : i ∈ range (min (k + 1) m)
  --> ⊢ w i * a (k - i) l = 0
  · have := mem_range.1 hi
    --> this : i < min (k + 1) m
    rw [h.ze _ (by omega) l hl, mul_zero]

lemma short (hL : 0 < L) (w : ℕ → ℝ) (n : ℕ) : Rep L n (fun k l => if k < n ∧ l = 0 then w k else 0) (sp w n) :=
  ⟨fun k => by by_cases c : k < n <;> simp [sp_coeff, c, hL], fun k hk l _ => if_neg (by omega)⟩

lemma one (hL : 0 < L) : Rep L 1 (fun k l => if k = 0 ∧ l = 0 then 1 else 0) 1 := by
  simpa [sp] using short hL (fun _ => 1) 1

lemma merge (h : Rep L n a P) (hm : m < L) :
    Rep L n (fun k l => if l < m then 0 else if l = m then ∑ i ∈ range (m + 1), a k i else a k l) P := by
  refine ⟨fun k => ?_, fun k hk l hl => ?_⟩
  --> k : ℕ
  --> ⊢ P.coeff k = ∑ l ∈ range L, if l < m then 0 else if l = m then ∑ i ∈ range (m + 1), a k i else a k l
  · obtain ⟨d, rfl⟩ := Nat.exists_eq_add_of_le (Nat.succ_le_of_lt hm)
    --> d : ℕ;  h : Rep (m.succ + d) n a P;  hm : m < m.succ + d
    --> ⊢ P.coeff k = ∑ l ∈ range (m.succ + d), if l < m then 0 else if l = m then ∑ i ∈ range (m + 1), a k i else a k l
    rw [h.co, sum_range_add _ m.succ, sum_range_add _ m.succ]
    --> ⊢ ∑ x ∈ range m.succ, a k x + ∑ x ∈ range d, a k (m.succ + x) = (∑ x ∈ range m.succ, if x < m then 0 else if x = m then ∑ i ∈ range (m + 1), a k i else a k x) + ∑ x ∈ range d, if m.succ + x < m then 0 else if m.succ + x = m then ∑ i ∈ range (m + 1), a k i else a k (m.succ + x)
    congr 1
    --> ⊢ ∑ x ∈ range m.succ, a k x = ∑ x ∈ range m.succ, …
    · symm; rw [sum_range_succ, sum_eq_zero fun l hl => if_pos (mem_range.1 hl)]; /-> ⊢ (0 + if m < m then 0 else if m = m then ∑ i ∈ range (m + 1), a k i else a k m) = ∑ x ∈ range m.succ, a k x -/ simp
    --> ⊢ ∑ x ∈ range d, a k (m.succ + x) = …
    · exact sum_congr rfl fun l _ => by rw [if_neg (by omega), if_neg (by omega)]
  --> k : ℕ;  hk : n ≤ k;  l : ℕ;  hl : l < L
  --> ⊢ (if l < m then 0 else if l = m then ∑ i ∈ range (m + 1), a k i else a k l) = 0
  · split_ifs
    --> h✝ : l < m  ⊢ 0 = 0
    exacts [rfl, sum_eq_zero fun i hi => h.ze k hk i (by have := mem_range.1 hi; omega), h.ze k hk l hl]

lemma nm (h : Rep L n a P) (m : ℕ) (hm : n ≤ m := by omega) : Nm m (∑ k ∈ range n, |∑ l ∈ range L, a k l|) P :=
  ⟨fun k hk => h.cz k (by omega), by
    --> ⊢ ∑ k ∈ range m, |P.coeff k| ≤ ∑ k ∈ range n, |∑ l ∈ range L, a k l|
    simp only [← h.co]
    --> ⊢ ∑ k ∈ range m, |P.coeff k| ≤ ∑ k ∈ range n, |P.coeff k|
    exact (sum_subset (range_mono hm) fun k _ hk => by rw [h.cz k (by simpa using hk), abs_zero]).ge⟩

lemma edge (h : Rep L n a P) {x : ℝ} (hx : x ^ 2 = 1) : ∑ l ∈ range L, ∑ k ∈ range n, a k l * x ^ (k % 2) = P.eval x := by
  rw [eval_range h.cz, sum_comm]
  --> ⊢ ∑ y ∈ range n, ∑ x_1 ∈ range L, a y x_1 * x ^ (y % 2) = ∑ i ∈ range n, P.coeff i * x ^ i
  exact sum_congr rfl fun k _ => by rw [h.co, sum_mul, ← pow_eq_pow_mod k hx]

lemma split (h : Rep L n a P) : ∃ P0 P1, Rep L n (fun k l => a (2 * k) l) P0 ∧ Rep L n (fun k l => a (2 * k + 1) l) P1 ∧
    Rep L n (fun k l => if 2 * k < 1 then 0 else a (2 * k - 1) l) (X * P1) ∧
    ∀ x, P.eval x = P0.eval (x ^ 2) + x * P1.eval (x ^ 2) := by
  obtain ⟨P0, h0⟩ := ex (L := L) (n := n) (a := fun k l => a (2 * k) l) fun k hk => h.ze _ (by omega)
  --> P0 : ℝ[X];  h0 : Rep L n (fun k l => a (2 * k) l) P0
  obtain ⟨P1, h1⟩ := ex (L := L) (n := n) (a := fun k l => a (2 * k + 1) l) fun k hk => h.ze _ (by omega)
  --> P1 : ℝ[X];  h1 : Rep L n (fun k l => a (2 * k + 1) l) P1
  refine ⟨P0, P1, h0, h1, ⟨fun k => ?_, fun k hk l hl => ?_⟩, fun x => ?_⟩
  --> k : ℕ  ⊢ (X * P1).coeff k = ∑ l ∈ range L, if 2 * k < 1 then 0 else a (2 * k - 1) l
  · cases k <;> simp [h1.co, mul_add]
  --> k : ℕ;  hk : n ≤ k;  l : ℕ;  hl : l < L  ⊢ (if 2 * k < 1 then 0 else a (2 * k - 1) l) = 0
  · split_ifs
    --> h✝ : 2 * k < 1  ⊢ 0 = 0
    exacts [rfl, h.ze _ (by omega) l hl]
  --> x : ℝ
  · rw [eval_range (h.mono (n * 2)).cz, eval_range h0.cz, eval_range h1.cz, sum_blocks, mul_sum, ← sum_add_distrib]
    --> ⊢ ∑ K ∈ range n, ∑ i ∈ range 2, P.coeff (K * 2 + i) * x ^ (K * 2 + i) = ∑ x_1 ∈ range n, (P0.coeff x_1 * (x ^ 2) ^ x_1 + x * (P1.coeff x_1 * (x ^ 2) ^ x_1))
    refine sum_congr rfl fun k _ => ?_
    --> k : ℕ;  x✝ : k ∈ range n
    --> ⊢ ∑ i ∈ range 2, P.coeff (k * 2 + i) * x ^ (k * 2 + i) = P0.coeff k * (x ^ 2) ^ k + x * (P1.coeff k * (x ^ 2) ^ k)
    simp only [h0.co, h1.co, ← h.co, sum_range_succ, sum_range_zero, mul_comm k 2, add_zero]
    --> ⊢ 0 + P.coeff (2 * k) * x ^ (2 * k) + P.coeff (2 * k + 1) * x ^ (2 * k + 1) = P.coeff (2 * k) * (x ^ 2) ^ k + x * (P.coeff (2 * k + 1) * (x ^ 2) ^ k)
    ring

lemma near (h : Rep L n a P) (hm : m ≤ n) (w : ℕ → ℝ) {x y δ : ℝ} (hx : |x| ≤ 1) (hy : |y| ≤ 1) (hδ : |x - y| ≤ δ) :
    |P.eval x - ∑ k ∈ range m, w k * y ^ k| ≤
      ∑ k ∈ range n, |∑ l ∈ range L, a k l - if k < m then w k else 0| + (∑ k ∈ range m, k * |w k|) * δ := by
  refine (abs_sub_le _ (∑ k ∈ range m, w k * x ^ k) _).trans (add_le_add (le_trans (le_of_eq ?_) (sum_pow_le _ n hx)) ?_)
  --> ⊢ |eval x P - ∑ k ∈ range m, w k * x ^ k| = |∑ i ∈ range n, (∑ l ∈ range L, a i l - if i < m then w i else 0) * x ^ i|
  · simp only [sub_mul, sum_sub_distrib, ite_mul, zero_mul, sum_lt, min_eq_right hm, ← h.co, eval_range h.cz]
  --> ⊢ |∑ k ∈ range m, w k * x ^ k - ∑ k ∈ range m, w k * y ^ k| ≤ (∑ k ∈ range m, ↑k * |w k|) * δ
  · rw [← sum_sub_distrib, sum_mul]
    --> ⊢ |∑ x_1 ∈ range m, (w x_1 * x ^ x_1 - w x_1 * y ^ x_1)| ≤ ∑ i ∈ range m, ↑i * |w i| * δ
    refine (abs_sum_le_sum_abs _ _).trans (sum_le_sum fun k hk => ?_)
    --> k : ℕ;  hk : k ∈ range m  ⊢ |w k * x ^ k - w k * y ^ k| ≤ ↑k * |w k| * δ
    clear hk
    have : |x ^ k - y ^ k| ≤ k * δ := by
      induction k with
      --> ⊢ |x ^ 0 - y ^ 0| ≤ ↑0 * δ
      | zero => simp
      | succ k ih =>
        --> ih : |x ^ k - y ^ k| ≤ ↑k * δ  ⊢ |x ^ (k + 1) - y ^ (k + 1)| ≤ ↑(k + 1) * δ
        have : |y ^ k| ≤ 1 := by rw [abs_pow]; /-> ⊢ |y| ^ k ≤ 1 -/ exact pow_le_one₀ (abs_nonneg _) hy
        exact aof (aadd (amul hx ih) (amul this hδ)) (by ring) (by push_cast; /-> ⊢ 1 * (↑k * δ) + 1 * δ ≤ (↑k + 1) * δ -/ linarith)
    exact aof (amul (le_refl |w k|) this) (by ring) (by linarith)

end Rep

def cv (κ : ℕ → ℕ → ℝ) (k : ℕ) : ℝ := ∑ i ∈ range (k + 1), κ i (k - i)

lemma cv_eq (κ : ℕ → ℕ → ℝ) (k M : ℕ) (h : ∀ i j, i + j = k → M ≤ i ∨ M ≤ j → κ i j = 0) :
    cv κ k = ∑ i ∈ range M, ∑ j ∈ range M, if i + j = k then κ i j else 0 := by
  rw [cv, ← Nat.sum_antidiagonal_eq_sum_range_succ κ, ← sum_product', ← sum_filter]
  --> ⊢ ∑ ij ∈ HasAntidiagonal.antidiagonal k, κ ij.1 ij.2 = ∑ a ∈ range M ×ˢ range M with a.1 + a.2 = k, κ a.1 a.2
  refine (sum_subset (fun x hx => by simpa using (mem_filter.1 hx).2) fun x h1 h2 => ?_).symm
  --> x : ℕ × ℕ;  h1 : x ∈ HasAntidiagonal.antidiagonal k
  --> h2 : x ∉ {a ∈ range M ×ˢ range M | a.1 + a.2 = k}  ⊢ κ x.1 x.2 = 0
  simp only [HasAntidiagonal.mem_antidiagonal, mem_filter, mem_product, mem_range] at h1 h2
  --> h1 : x.1 + x.2 = k;  h2 : ¬((x.1 < M ∧ x.2 < M) ∧ x.1 + x.2 = k)
  exact h _ _ h1 (by omega)

lemma cv_zero {κ : ℕ → ℕ → ℝ} {k : ℕ} (h : ∀ i j, i + j = k → κ i j = 0) : cv κ k = 0 := by
  rw [cv_eq κ k 0 fun i j e _ => h i j e]; /-> ⊢ (∑ i ∈ range 0, ∑ j ∈ range 0, if i + j = k then κ i j else 0) = 0 -/ simp

def blk (B : ℕ) (κ : ℕ → ℕ → ℝ) (r I J : ℕ) : ℝ :=
  ∑ i ∈ range B, ∑ j ∈ range B, if i + j = r then κ (I * B + i) (J * B + j) else 0

lemma cv_blocks {B : ℕ} (hB : 0 < B) (κ : ℕ → ℕ → ℝ) (k : ℕ) :
    cv κ k = cv (blk B κ (k % B)) (k / B) + if k < B then 0 else cv (blk B κ (k % B + B)) (k / B - 1) := by
  have h1 := Nat.div_le_self k B
  --> h1 : k / B ≤ k
  have h2 := Nat.le_mul_of_pos_right (k + 1) hB
  --> h2 : k + 1 ≤ (k + 1) * B
  rw [cv_eq κ k ((k + 1) * B) (by intros; omega), cv_eq _ (k / B) (k + 1) (by intros; /-> a✝¹ : i✝ + j✝ = k / B;  a✝ : k + 1 ≤ i✝ ∨ k + 1 ≤ j✝  ⊢ blk B κ (k % B) i✝ j✝ = 0 -/ omega),
    cv_eq _ (k / B - 1) (k + 1) (by intros; omega), ← ite_not (k < B)]
  --> ⊢ (∑ i ∈ range ((k + 1) * B), ∑ j ∈ range ((k + 1) * B), if i + j = k then κ i j else 0) = (∑ i ∈ range (k + 1), ∑ j ∈ range (k + 1), if i + j = k / B then blk B κ (k % B) i j else 0) + if ¬k < B then ∑ i ∈ range (k + 1), ∑ j ∈ range (k + 1), if i + j = k / B - 1 then blk B κ (k % B + B) i j else 0 else 0
  simp only [sum_blocks, blk, ite_sum_zero, ← sum_add_distrib]
  refine sum_congr rfl fun I _ => ?_
  --> I : ℕ;  x✝ : I ∈ range (k + 1)
  --> ⊢ (∑ i ∈ range B, ∑ K ∈ range (k + 1), ∑ i_1 ∈ range B, if I * B + i + (K * B + i_1) = k then κ (I * B + i) (K * B + i_1) else 0) = ∑ x ∈ range (k + 1), ∑ x_1 ∈ range B, ∑ x_2 ∈ range B, ((if I + x = k / B then if x_1 + x_2 = k % B then κ (I * B + x_1) (x * B + x_2) else 0 else 0) + if ¬k < B then if I + x = k / B - 1 then if x_1 + x_2 = k % B + B then κ (I * B + x_1) (x * B + x_2) else 0 else 0 else 0)
  rw [sum_comm]
  --> ⊢ (∑ y ∈ range (k + 1), ∑ x ∈ range B, ∑ i ∈ range B, if I * B + x + (y * B + i) = k then κ (I * B + x) (y * B + i) else 0) = …
  refine sum_congr rfl fun J _ => sum_congr rfl fun i hi => sum_congr rfl fun j hj => ?_
  --> J : ℕ;  x✝ : J ∈ range (k + 1);  i : ℕ;  hi : i ∈ range B;  j : ℕ;  hj : j ∈ range B
  --> ⊢ (if I * B + i + (J * B + j) = k then κ (I * B + i) (J * B + j) else 0) = (if I + J = k / B then if i + j = k % B then κ (I * B + i) (J * B + j) else 0 else 0) + if ¬k < B then if I + J = k / B - 1 then if i + j = k % B + B then κ (I * B + i) (J * B + j) else 0 else 0 else 0
  have hi := mem_range.1 hi
  --> hi : i < B
  have hj := mem_range.1 hj
  --> hj : j < B
  have h3 := Nat.div_add_mod' k B
  --> h3 : k / B * B + k % B = k
  have h4 := Nat.mod_lt k hB
  --> h4 : k % B < B
  have h5 : k < B ↔ k / B < 1 := by rw [Nat.div_lt_iff_lt_mul hB, one_mul]
  generalize k / B = K, k % B = r at *
  --> K r : ℕ;  h1 : K ≤ k;  h3 : K * B + r = k;  h4 : r < B;  h5 : k < B ↔ K < 1
  --> ⊢ … = (if I + J = K then if i + j = r then κ (I * B + i) (J * B + j) else 0 else 0) + if ¬k < B then if I + J = K - 1 then if i + j = r + B then κ (I * B + i) (J * B + j) else 0 else 0 else 0
  have : I + J + 2 ≤ K ∧ I * B + J * B + 2 * B ≤ K * B ∨ I + J + 1 = K ∧ I * B + J * B + B = K * B ∨
      I + J = K ∧ I * B + J * B = K * B ∨ K + 1 ≤ I + J ∧ K * B + B ≤ I * B + J * B := by
    rcases (by omega : I + J + 2 ≤ K ∨ I + J + 1 = K ∨ I + J = K ∨ K + 1 ≤ I + J) with c | c | c | c
    --> c : I + J + 2 ≤ K
    · exact .inl ⟨c, by linarith [Nat.mul_le_mul_right B c]⟩
    --> c : I + J + 1 = K
    · exact .inr (.inl ⟨c, by rw [← c]; /-> ⊢ I * B + J * B + B = (I + J + 1) * B -/ ring⟩)
    --> c : I + J = K
    · exact .inr (.inr (.inl ⟨c, by rw [← c]; /-> ⊢ I * B + J * B = (I + J) * B -/ ring⟩))
    --> c : K + 1 ≤ I + J
    · exact .inr (.inr (.inr ⟨c, by linarith [Nat.mul_le_mul_right B c]⟩))
  split_ifs <;> first | omega | simp

def Ker (U : ℕ) (na nb : ℕ → ℕ → ℕ) (nc : ℕ → ℕ) (S : ℕ) (a b : ℕ → ℕ → ℕ → ℝ) (l i j : ℕ) : ℝ :=
  ∑ v ∈ range U, ∑ l1 ∈ range (l + 1),
    if i / S < na v l1 ∧ j / S < nb v (l - l1) ∧ i / S + j / S < nc l then a v l1 i * b v (l - l1) j else 0

def evS (E : ℕ → ℕ → ℝ) (B S : ℕ) (na : ℕ → ℕ → ℕ) (a : ℕ → ℕ → ℕ → ℝ) (t v l K : ℕ) : ℝ :=
  if K < na v l * S then ∑ i ∈ range B, E t i * a v l (K * B + i) else 0

def ipH (I : ℕ → ℕ → ℝ) (B : ℕ) (c : ℕ → ℕ → ℕ → ℝ) (l r K : ℕ) : ℝ :=
  ∑ t ∈ range B, I r t * (if r % 2 = 0 then c (2 * t) l K + c (2 * t + 1) l K else c (2 * t) l K - c (2 * t + 1) l K)

def ipS (I : ℕ → ℕ → ℝ) (B S : ℕ) (nc : ℕ → ℕ) (c : ℕ → ℕ → ℕ → ℝ) (l k : ℕ) : ℝ :=
  if 0 < nc l ∧ k < (nc l + 1) * S then ipH I B c l (k % B) (k / B) + (if k < B then 0 else ipH I B c l (k % B + B) (k / B - 1))
  else 0

def pw (U : ℕ) (na nb : ℕ → ℕ → ℕ) (nc : ℕ → ℕ) (a b : ℕ → ℕ → ℕ → ℝ) (l K : ℕ) : ℝ :=
  if K < nc l then ∑ v ∈ range U, ∑ l1 ∈ range (l + 1), ∑ i ∈ range (min (K + 1) (na v l1) - (K + 1 - nb v (l - l1))),
    a v l1 (K + 1 - nb v (l - l1) + i) * b v (l - l1) (K - (K + 1 - nb v (l - l1) + i)) else 0

/-- `I` interpolates products from the points at which `E` evaluates. -/
def Valid (E I : ℕ → ℕ → ℝ) (d : ℝ) (B : ℕ) : Prop :=
  0 < B ∧ d ≠ 0 ∧ ∀ r < 2 * B, ∀ i < B, ∀ j < B,
    ∑ t ∈ range B, I r t * (E (2 * t) i * E (2 * t) j + (-1) ^ r * (E (2 * t + 1) i * E (2 * t + 1) j)) = if i + j = r then d else 0

section
variable {U S B : ℕ} {na nb : ℕ → ℕ → ℕ} {nc : ℕ → ℕ} {a b c : ℕ → ℕ → ℕ → ℝ} {E I : ℕ → ℕ → ℝ} {d e : ℝ}

lemma pw_eq (l K : ℕ) : pw U na nb nc a b l K = 1 * cv (Ker U na nb nc 1 a b l) K := by
  rw [one_mul, pw]
  --> ⊢ (if K < nc l then ∑ v ∈ range U, ∑ l1 ∈ range (l + 1), ∑ i ∈ range (min (K + 1) (na v l1) - (K + 1 - nb v (l - l1))), a v l1 (K + 1 - nb v (l - l1) + i) * b v (l - l1) (K - (K + 1 - nb v (l - l1) + i)) else 0) = cv (Ker U na nb nc 1 a b l) K
  split_ifs with h
  --> h : K < nc l  ⊢ … = cv (Ker U na nb nc 1 a b l) K
  · simp only [cv, Ker, Nat.div_one]
    --> ⊢ … = ∑ i ∈ range (K + 1), ∑ x ∈ range U, ∑ x_1 ∈ range (l + 1), if i < na x x_1 ∧ K - i < nb x (l - x_1) ∧ i + (K - i) < nc l then a x x_1 i * b x (l - x_1) (K - i) else 0
    rw [sum_comm (s := range (K + 1))]
    --> ⊢ … = ∑ y ∈ range U, ∑ x ∈ range (K + 1), ∑ x_1 ∈ range (l + 1), if x < na y x_1 ∧ K - x < nb y (l - x_1) ∧ x + (K - x) < nc l then a y x_1 x * b y (l - x_1) (K - x) else 0
    refine sum_congr rfl fun v _ => ?_
    --> v : ℕ;  x✝ : v ∈ range U
    --> ⊢ … = ∑ x ∈ range (K + 1), ∑ x_1 ∈ range (l + 1), if x < na v x_1 ∧ K - x < nb v (l - x_1) ∧ x + (K - x) < nc l then a v x_1 x * b v (l - x_1) (K - x) else 0
    rw [sum_comm (s := range (K + 1))]
    --> ⊢ … = ∑ y ∈ range (l + 1), ∑ x ∈ range (K + 1), if x < na v y ∧ K - x < nb v (l - y) ∧ x + (K - x) < nc l then a v y x * b v (l - y) (K - x) else 0
    refine sum_congr rfl fun l1 _ => ?_
    --> l1 : ℕ;  x✝ : l1 ∈ range (l + 1)
    --> ⊢ … = ∑ x ∈ range (K + 1), if x < na v l1 ∧ K - x < nb v (l - l1) ∧ x + (K - x) < nc l then a v l1 x * b v (l - l1) (K - x) else 0
    rw [← sum_Ico_eq_sum_range (fun i => a v l1 i * b v (l - l1) (K - i)), ← sum_filter]
    --> ⊢ ∑ k ∈ Ico (K + 1 - nb v (l - l1)) (min (K + 1) (na v l1)), a v l1 k * b v (l - l1) (K - k) = ∑ a_1 ∈ range (K + 1) with a_1 < na v l1 ∧ K - a_1 < nb v (l - l1) ∧ a_1 + (K - a_1) < nc l, a v l1 a_1 * b v (l - l1) (K - a_1)
    congr 1; ext i; simp only [mem_Ico, mem_filter, mem_range]; /-> i : ℕ  ⊢ K + 1 - nb v (l - l1) ≤ i ∧ i < min (K + 1) (na v l1) ↔ i < K + 1 ∧ i < na v l1 ∧ K - i < nb v (l - l1) ∧ i + (K - i) < nc l -/ omega
  --> h : ¬K < nc l  ⊢ 0 = cv (Ker U na nb nc 1 a b l) K
  · exact (cv_zero fun i j e => sum_eq_zero fun v _ => sum_eq_zero fun l1 _ => if_neg (by omega)).symm

lemma ker_far (hS : 0 < S) {l k : ℕ} (h : ¬(0 < nc l ∧ k < (nc l + 1) * S)) : cv (Ker U na nb nc S a b l) k = 0 :=
  cv_zero fun i j e => sum_eq_zero fun v _ => sum_eq_zero fun l1 _ => if_neg fun c => h ⟨Nat.zero_lt_of_lt c.2.2, by
    --> ⊢ k < (nc l + 1) * S
    have := Nat.mul_le_mul_right S (show i / S + j / S + 1 ≤ nc l from c.2.2)
    --> this : (i / S + j / S + 1) * S ≤ nc l * S
    linarith [Nat.lt_div_mul_add (a := i) hS, Nat.lt_div_mul_add (a := j) hS]⟩

lemma div_block {B i : ℕ} (hi : i ∈ range B) (K : ℕ) : (K * B + i) / B = K := by
  have := mem_range.1 hi
  --> this : i < B
  rw [add_comm, Nat.add_mul_div_right _ _ (by omega), Nat.div_eq_of_lt this, zero_add]

lemma sum_swap4 (s t u w : Finset ℕ) (f : ℕ → ℕ → ℕ → ℕ → ℝ) :
    ∑ a ∈ s, ∑ b ∈ t, ∑ c ∈ u, ∑ d ∈ w, f a b c d = ∑ c ∈ u, ∑ d ∈ w, ∑ a ∈ s, ∑ b ∈ t, f a b c d := by
  rw [sum_comm_cycle]; exact sum_congr rfl fun _ _ => sum_comm_cycle

lemma ker_ev (hS : 0 < S) (t l K1 K2 : ℕ) : Ker U na nb nc S (evS E B S na a t) (evS E B S nb b t) l K1 K2 =
    ∑ i ∈ range B, ∑ j ∈ range B, E t i * E t j * Ker U na nb nc (S * B) a b l (K1 * B + i) (K2 * B + j) := by
  simp only [Ker, mul_sum]
  rw [sum_swap4]
  refine sum_congr rfl fun v _ => sum_congr rfl fun l1 _ => ?_
  --> v : ℕ;  x✝¹ : v ∈ range U;  l1 : ℕ;  x✝ : l1 ∈ range (l + 1)
  --> ⊢ (if K1 / S < na v l1 ∧ K2 / S < nb v (l - l1) ∧ K1 / S + K2 / S < nc l then evS E B S na a t v l1 K1 * evS E B S nb b t v (l - l1) K2 else 0) = ∑ a_1 ∈ range B, ∑ b_1 ∈ range B, E t a_1 * E t b_1 * if (K1 * B + a_1) / (S * B) < na v l1 ∧ (K2 * B + b_1) / (S * B) < nb v (l - l1) ∧ (K1 * B + a_1) / (S * B) + (K2 * B + b_1) / (S * B) < nc l then a v l1 (K1 * B + a_1) * b v (l - l1) (K2 * B + b_1) else 0
  simp +contextual only [mul_comm S B, ← Nat.div_div_eq_div_mul, div_block]
  --> ⊢ … = ∑ x ∈ range B, ∑ x_1 ∈ range B, E t x * E t x_1 * if K1 / S < na v l1 ∧ K2 / S < nb v (l - l1) ∧ K1 / S + K2 / S < nc l then a v l1 (K1 * B + x) * b v (l - l1) (K2 * B + x_1) else 0
  split_ifs with h
  --> h : K1 / S < na v l1 ∧ K2 / S < nb v (l - l1) ∧ K1 / S + K2 / S < nc l
  --> ⊢ … = ∑ x ∈ range B, ∑ x_1 ∈ range B, E t x * E t x_1 * (a v l1 (K1 * B + x) * b v (l - l1) (K2 * B + x_1))
  · rw [evS, evS, if_pos ((Nat.div_lt_iff_lt_mul hS).1 h.1), if_pos ((Nat.div_lt_iff_lt_mul hS).1 h.2.1), sum_mul_sum]
    --> ⊢ ∑ i ∈ range B, ∑ j ∈ range B, E t i * a v l1 (K1 * B + i) * (E t j * b v (l - l1) (K2 * B + j)) = …
    exact sum_congr rfl fun _ _ => sum_congr rfl fun _ _ => by ring
  --> h : ¬(K1 / S < na v l1 ∧ K2 / S < nb v (l - l1) ∧ K1 / S + K2 / S < nc l)
  --> ⊢ 0 = ∑ x ∈ range B, ∑ x_1 ∈ range B, E t x * E t x_1 * 0
  · simp

lemma level (V : Valid E I d B) (hS : 0 < S) {T : ℕ} (hT : T = S * B)
    (h : ∀ t l K, c t l K = e * cv (Ker U na nb nc S (evS E B S na a t) (evS E B S nb b t) l) K) (l k : ℕ) :
    ipS I B T nc c l k = e * d * cv (Ker U na nb nc T a b l) k := by
  subst hT
  --> ⊢ ipS I B (S * B) nc c l k = e * d * cv (Ker U na nb nc (S * B) a b l) k
  have key : ∀ r < 2 * B, ∀ K, ipH I B c l r K = e * d * cv (blk B (Ker U na nb nc (S * B) a b l) r) K := by
    intro r hr K
    --> r : ℕ;  hr : r < 2 * B;  K : ℕ
    have sg : ∀ x y : ℝ, (if r % 2 = 0 then x + y else x - y) = x + (-1) ^ r * y := by
      intro x y
      --> x y : ℝ
      rw [neg_one_pow_eq_pow_mod_two]
      --> ⊢ (if r % 2 = 0 then x + y else x - y) = x + (-1) ^ (r % 2) * y
      rcases Nat.mod_two_eq_zero_or_one r with c | c <;> simp [c, sub_eq_add_neg]
    simp only [ipH, sg]
    --> ⊢ ∑ x ∈ range B, I r x * (c (2 * x) l K + (-1) ^ r * c (2 * x + 1) l K) = …
    simp only [h, cv, ker_ev hS, blk, mul_sum, ← sum_add_distrib]
    rw [sum_comm]
    refine sum_congr rfl fun K1 _ => ?_
    --> K1 : ℕ;  x✝ : K1 ∈ range (K + 1)
    --> ⊢ ∑ x ∈ range B, ∑ x_1 ∈ range B, ∑ i ∈ range B, I r x * (e * (E (2 * x) x_1 * E (2 * x) i * Ker U na nb nc (S * B) a b l (K1 * B + x_1) ((K - K1) * B + i)) + (-1) ^ r * (e * (E (2 * x + 1) x_1 * E (2 * x + 1) i * Ker U na nb nc (S * B) a b l (K1 * B + x_1) ((K - K1) * B + i)))) = ∑ x ∈ range B, ∑ i ∈ range B, e * d * if x + i = r then Ker U na nb nc (S * B) a b l (K1 * B + x) ((K - K1) * B + i) else 0
    rw [sum_comm]
    --> ⊢ ∑ y ∈ range B, ∑ x ∈ range B, ∑ i ∈ range B, I r x * (e * (E (2 * x) y * E (2 * x) i * Ker U na nb nc (S * B) a b l (K1 * B + y) ((K - K1) * B + i)) + (-1) ^ r * (e * (E (2 * x + 1) y * E (2 * x + 1) i * Ker U na nb nc (S * B) a b l (K1 * B + y) ((K - K1) * B + i)))) = …
    refine sum_congr rfl fun i hi => ?_
    --> i : ℕ;  hi : i ∈ range B
    --> ⊢ ∑ x ∈ range B, ∑ i_1 ∈ range B, I r x * (e * (E (2 * x) i * E (2 * x) i_1 * Ker U na nb nc (S * B) a b l (K1 * B + i) ((K - K1) * B + i_1)) + (-1) ^ r * (e * (E (2 * x + 1) i * E (2 * x + 1) i_1 * Ker U na nb nc (S * B) a b l (K1 * B + i) ((K - K1) * B + i_1)))) = ∑ i_1 ∈ range B, e * d * if i + i_1 = r then Ker U na nb nc (S * B) a b l (K1 * B + i) ((K - K1) * B + i_1) else 0
    rw [sum_comm]
    --> ⊢ ∑ y ∈ range B, ∑ x ∈ range B, I r x * (e * (E (2 * x) i * E (2 * x) y * Ker U na nb nc (S * B) a b l (K1 * B + i) ((K - K1) * B + y)) + (-1) ^ r * (e * (E (2 * x + 1) i * E (2 * x + 1) y * Ker U na nb nc (S * B) a b l (K1 * B + i) ((K - K1) * B + y)))) = …
    refine sum_congr rfl fun j hj => ?_
    --> j : ℕ;  hj : j ∈ range B
    --> ⊢ ∑ x ∈ range B, I r x * (e * (E (2 * x) i * E (2 * x) j * Ker U na nb nc (S * B) a b l (K1 * B + i) ((K - K1) * B + j)) + (-1) ^ r * (e * (E (2 * x + 1) i * E (2 * x + 1) j * Ker U na nb nc (S * B) a b l (K1 * B + i) ((K - K1) * B + j)))) = e * d * if i + j = r then Ker U na nb nc (S * B) a b l (K1 * B + i) ((K - K1) * B + j) else 0
    generalize Ker U na nb nc (S * B) a b l _ _ = y
    --> y : ℝ
    --> ⊢ ∑ x ∈ range B, I r x * (e * (E (2 * x) i * E (2 * x) j * y) + (-1) ^ r * (e * (E (2 * x + 1) i * E (2 * x + 1) j * y))) = e * d * if i + j = r then y else 0
    have := congrArg (· * (e * y)) (V.2.2 r hr i (mem_range.1 hi) j (mem_range.1 hj))
    --> this : (∑ t ∈ range B, I r t * (E (2 * t) i * E (2 * t) j + (-1) ^ r * (E (2 * t + 1) i * E (2 * t + 1) j))) * (e * y) = (if i + j = r then d else 0) * (e * y)
    simp only [sum_mul] at this
    --> this : ∑ i_1 ∈ range B, I r i_1 * (E (2 * i_1) i * E (2 * i_1) j + (-1) ^ r * (E (2 * i_1 + 1) i * E (2 * i_1 + 1) j)) * (e * y) = …
    exact (sum_congr rfl fun t _ => by ring).trans (this.trans (by split_ifs <;> ring))
  have := Nat.mod_lt k V.1
  --> this : k % B < B
  unfold ipS
  --> ⊢ (if 0 < nc l ∧ k < (nc l + 1) * (S * B) then ipH I B c l (k % B) (k / B) + if k < B then 0 else ipH I B c l (k % B + B) (k / B - 1) else 0) = …
  by_cases g : 0 < nc l ∧ k < (nc l + 1) * (S * B)
  --> g : 0 < nc l ∧ k < (nc l + 1) * (S * B)
  · rw [if_pos g, key _ (by omega), key _ (by omega), cv_blocks V.1 _ k]
    --> ⊢ (e * d * cv (blk B (Ker U na nb nc (S * B) a b l) (k % B)) (k / B) + if k < B then 0 else e * d * cv (blk B (Ker U na nb nc (S * B) a b l) (k % B + B)) (k / B - 1)) = e * d * (cv (blk B (Ker U na nb nc (S * B) a b l) (k % B)) (k / B) + if k < B then 0 else cv (blk B (Ker U na nb nc (S * B) a b l) (k % B + B)) (k / B - 1))
    split_ifs <;> ring
  --> g : ¬(0 < nc l ∧ k < (nc l + 1) * (S * B))
  · rw [if_neg g, ker_far (Nat.mul_pos hS V.1) g, mul_zero]

def toom (E I : ℕ → ℕ → ℕ → ℝ) (d : ℕ → ℝ) (B1 B2 B3 U : ℕ) (na nb : ℕ → ℕ → ℕ) (nc : ℕ → ℕ) (a b : ℕ → ℕ → ℕ → ℝ) (k l : ℕ) : ℝ :=
  if 0 < nc l ∧ k < (nc l + 1) * (B3 * B2 * B1) then
    ipS (I B1) B1 (B3 * B2 * B1) nc (fun t1 => ipS (I B2) B2 (B3 * B2) nc fun t2 => ipS (I B3) B3 B3 nc fun t3 => pw U na nb nc
      (evS (E B3) B3 1 na (evS (E B2) B2 B3 na (evS (E B1) B1 (B3 * B2) na (fun v l K => a v K l) t1) t2) t3)
      (evS (E B3) B3 1 nb (evS (E B2) B2 B3 nb (evS (E B1) B1 (B3 * B2) nb (fun v l K => b v K l) t1) t2) t3)) l k
      / (d B3 * d B2 * d B1) else 0

def dropped (L n S U : ℕ) (na nb : ℕ → ℕ → ℕ) (nc : ℕ → ℕ) (a b : ℕ → ℕ → ℕ → ℝ) : ℝ :=
  ∑ v ∈ range U, ∑ l1 ∈ range L, ∑ l2 ∈ range L, ∑ K1 ∈ range (n / S + 1), ∑ K2 ∈ range (n / S + 1),
    if l1 + l2 < L ∧ K1 < na v l1 ∧ K2 < nb v l2 ∧ K1 + K2 < nc (l1 + l2) then 0
    else (∑ i ∈ range S, |a v (K1 * S + i) l1|) * ∑ i ∈ range S, |b v (K2 * S + i) l2|

lemma dropped_spec {L n : ℕ} {P Q : ℕ → ℝ[X]} {R : ℝ[X]} (hS : 0 < S) (hP : ∀ v, Rep L n (a v) (P v)) (hQ : ∀ v, Rep L n (b v) (Q v))
    (hR : ∀ k, R.coeff k = ∑ l ∈ range L, cv (Ker U na nb nc S (fun v l K => a v K l) (fun v l K => b v K l) l) k) :
    Nm (2 * n) (dropped L n S U na nb nc a b) (∑ v ∈ range U, P v * Q v - R) := by
  set δ : ℕ → ℕ → ℝ := fun i j => ∑ v ∈ range U, ∑ l1 ∈ range L, ∑ l2 ∈ range L,
    if l1 + l2 < L ∧ i / S < na v l1 ∧ j / S < nb v l2 ∧ i / S + j / S < nc (l1 + l2) then 0 else a v i l1 * b v j l2 with hδ
  have co : ∀ k, (∑ v ∈ range U, P v * Q v - R).coeff k = cv δ k := by
    intro k
    --> k : ℕ
    simp only [coeff_sub, finsetSum_coeff, coeff_mul, Nat.sum_antidiagonal_eq_sum_range_succ_mk, hR, cv]
    --> ⊢ ∑ x ∈ range U, ∑ x_1 ∈ range k.succ, (P x).coeff x_1 * (Q x).coeff (k - x_1) - ∑ l ∈ range L, ∑ i ∈ range (k + 1), Ker U na nb nc S (fun v l K => a v K l) (fun v l K => b v K l) l i (k - i) = ∑ i ∈ range (k + 1), δ i (k - i)
    rw [sum_comm, sum_comm (s := range L), ← sum_sub_distrib]
    --> ⊢ ∑ x ∈ range k.succ, (∑ x_1 ∈ range U, (P x_1).coeff x * (Q x_1).coeff (k - x) - ∑ x_1 ∈ range L, Ker U na nb nc S (fun v l K => a v K l) (fun v l K => b v K l) x_1 x (k - x)) = ∑ i ∈ range (k + 1), δ i (k - i)
    refine sum_congr rfl fun i _ => ?_
    --> i : ℕ;  x✝ : i ∈ range (k + 1)
    --> ⊢ ∑ x ∈ range U, (P x).coeff i * (Q x).coeff (k - i) - ∑ x ∈ range L, Ker U na nb nc S (fun v l K => a v K l) (fun v l K => b v K l) x i (k - i) = δ i (k - i)
    generalize k - i = j
    --> j : ℕ
    --> ⊢ ∑ x ∈ range U, (P x).coeff i * (Q x).coeff j - ∑ x ∈ range L, Ker U na nb nc S (fun v l K => a v K l) (fun v l K => b v K l) x i j = δ i j
    simp only [Ker, hδ]
    --> ⊢ (… - ∑ x ∈ range L, ∑ x_1 ∈ range U, ∑ x_2 ∈ range (x + 1), if i / S < na x_1 x_2 ∧ j / S < nb x_1 (x - x_2) ∧ i / S + j / S < nc x then a x_1 i x_2 * b x_1 j (x - x_2) else 0) = ∑ v ∈ range U, ∑ l1 ∈ range L, ∑ l2 ∈ range L, if l1 + l2 < L ∧ i / S < na v l1 ∧ j / S < nb v l2 ∧ i / S + j / S < nc (l1 + l2) then 0 else a v i l1 * b v j l2
    rw [sum_comm (s := range L), ← sum_sub_distrib]
    --> ⊢ ∑ x ∈ range U, ((P x).coeff i * (Q x).coeff j - ∑ x_1 ∈ range L, ∑ x_2 ∈ range (x_1 + 1), if i / S < na x x_2 ∧ j / S < nb x (x_1 - x_2) ∧ i / S + j / S < nc x_1 then a x i x_2 * b x j (x_1 - x_2) else 0) = …
    refine sum_congr rfl fun v _ => ?_
    --> v : ℕ;  x✝ : v ∈ range U
    --> ⊢ ((P v).coeff i * (Q v).coeff j - ∑ x ∈ range L, ∑ x_1 ∈ range (x + 1), if i / S < na v x_1 ∧ j / S < nb v (x - x_1) ∧ i / S + j / S < nc x then a v i x_1 * b v j (x - x_1) else 0) = …
    have := sum_range_diag_flip L fun l1 l2 =>
      if i / S < na v l1 ∧ j / S < nb v l2 ∧ i / S + j / S < nc (l1 + l2) then a v i l1 * b v j l2 else 0
    --> this : (∑ m ∈ range L, ∑ k ∈ range (m + 1), if i / S < na v k ∧ j / S < nb v (m - k) ∧ i / S + j / S < nc (k + (m - k)) then a v i k * b v j (m - k) else 0) = ∑ m ∈ range L, ∑ k ∈ range (L - m), if i / S < na v m ∧ j / S < nb v k ∧ i / S + j / S < nc (m + k) then a v i m * b v j k else 0
    rw [sum_congr rfl fun l _ => sum_congr rfl fun l1 h => by rw [Nat.add_sub_cancel' (Nat.le_of_lt_succ (mem_range.1 h))]] at this
    --> this : (∑ l ∈ range L, ∑ l1 ∈ range (l + 1), if i / S < na v l1 ∧ j / S < nb v (l - l1) ∧ i / S + j / S < nc l then a v i l1 * b v j (l - l1) else 0) = …
    rw [this, (hP v).co, (hQ v).co, sum_mul_sum, ← sum_sub_distrib]
    --> ⊢ ∑ x ∈ range L, (∑ j_1 ∈ range L, a v i x * b v j j_1 - ∑ k ∈ range (L - x), if i / S < na v x ∧ j / S < nb v k ∧ i / S + j / S < nc (x + k) then a v i x * b v j k else 0) = …
    refine sum_congr rfl fun l1 _ => ?_
    --> l1 : ℕ;  x✝ : l1 ∈ range L
    --> ⊢ (∑ j_1 ∈ range L, a v i l1 * b v j j_1 - ∑ k ∈ range (L - l1), if i / S < na v l1 ∧ j / S < nb v k ∧ i / S + j / S < nc (l1 + k) then a v i l1 * b v j k else 0) = …
    rw [← min_eq_right (Nat.sub_le L l1), ← sum_lt, ← sum_sub_distrib]
    --> ⊢ ∑ x ∈ range L, (a v i l1 * b v j x - if x < L - l1 then if i / S < na v l1 ∧ j / S < nb v x ∧ i / S + j / S < nc (l1 + x) then a v i l1 * b v j x else 0 else 0) = …
    refine sum_congr rfl fun l2 _ => ?_
    --> l2 : ℕ;  x✝ : l2 ∈ range L
    --> ⊢ (a v i l1 * b v j l2 - if l2 < L - l1 then if … then a v i l1 * b v j l2 else 0 else 0) = if l1 + l2 < L ∧ i / S < na v l1 ∧ j / S < nb v l2 ∧ i / S + j / S < nc (l1 + l2) then 0 else a v i l1 * b v j l2
    simp only [Nat.lt_sub_iff_add_lt', ← ite_and]
    --> ⊢ (a v i l1 * b v j l2 - if … then a v i l1 * b v j l2 else 0) = if l1 + l2 < L ∧ i / S < na v l1 ∧ j / S < nb v l2 ∧ i / S + j / S < nc (l1 + l2) then 0 else a v i l1 * b v j l2
    split_ifs <;> simp
  have ze : ∀ i j, n ≤ i ∨ n ≤ j → δ i j = 0 := fun i j h =>
    sum_eq_zero fun v _ => sum_eq_zero fun l1 h1 => sum_eq_zero fun l2 h2 => by
      --> i j : ℕ;  h : n ≤ i ∨ n ≤ j;  v : ℕ;  x✝ : v ∈ range U;  l1 : ℕ;  h1 : l1 ∈ range L;  l2 : ℕ
      --> h2 : l2 ∈ range L
      --> ⊢ (if l1 + l2 < L ∧ i / S < na v l1 ∧ j / S < nb v l2 ∧ i / S + j / S < nc (l1 + l2) then 0 else a v i l1 * b v j l2) = 0
      rcases h with h | h
      --> h : n ≤ i
      · simp [(hP v).ze i h l1 (mem_range.1 h1)]
      --> h : n ≤ j
      · simp [(hQ v).ze j h l2 (mem_range.1 h2)]
  refine ⟨fun k hk => (co k).trans (cv_zero fun i j e => ze i j (by omega)), ?_⟩
  --> ⊢ ∑ k ∈ range (2 * n), |(∑ v ∈ range U, P v * Q v - R).coeff k| ≤ dropped L n S U na nb nc a b
  have hM : n < (n / S + 1) * S := by linarith [Nat.lt_div_mul_add (a := n) hS]
  unfold dropped
  --> ⊢ … ≤ ∑ v ∈ range U, ∑ l1 ∈ range L, ∑ l2 ∈ range L, ∑ K1 ∈ range (n / S + 1), ∑ K2 ∈ range (n / S + 1), if l1 + l2 < L ∧ K1 < na v l1 ∧ K2 < nb v l2 ∧ K1 + K2 < nc (l1 + l2) then 0 else (∑ i ∈ range S, |a v (K1 * S + i) l1|) * ∑ i ∈ range S, |b v (K2 * S + i) l2|
  generalize n / S + 1 = M at *
  --> M : ℕ;  hM : n < M * S
  --> ⊢ … ≤ ∑ v ∈ range U, ∑ l1 ∈ range L, ∑ l2 ∈ range L, ∑ K1 ∈ range M, ∑ K2 ∈ range M, …
  have ab : ∀ {s : Finset ℕ} {f g : ℕ → ℝ}, (∀ i, |f i| ≤ g i) → |∑ i ∈ s, f i| ≤ ∑ i ∈ s, g i := fun h =>
    (abs_sum_le_sum_abs _ _).trans (sum_le_sum fun i _ => h i)
  calc _ ≤ ∑ k ∈ range (2 * n), ∑ i ∈ range (M * S), ∑ j ∈ range (M * S), if i + j = k then |δ i j| else 0 :=
        sum_le_sum fun k _ => by
          --> k : ℕ;  x✝ : k ∈ range (2 * n)
          --> ⊢ … ≤ ∑ i ∈ range (M * S), ∑ j ∈ range (M * S), if i + j = k then |δ i j| else 0
          rw [co, cv_eq δ k (M * S) fun i j _ h => ze i j (by omega)]
          --> ⊢ |∑ i ∈ range (M * S), ∑ j ∈ range (M * S), if i + j = k then δ i j else 0| ≤ …
          exact ab fun i => ab fun j => by split_ifs <;> simp
    _ ≤ ∑ i ∈ range (M * S), ∑ j ∈ range (M * S), |δ i j| := by
        rw [← sum_comm_cycle]
        --> ⊢ (∑ x ∈ range (M * S), ∑ y ∈ range (M * S), ∑ z ∈ range (2 * n), if x + y = z then |δ x y| else 0) ≤ …
        exact sum_le_sum fun i _ => sum_le_sum fun j _ => by rw [sum_ite_eq]; /-> i : ℕ;  x✝¹ : i ∈ range (M * S);  j : ℕ;  x✝ : j ∈ range (M * S)  ⊢ (if i + j ∈ range (2 * n) then |δ i j| else 0) ≤ |δ i j| -/ split_ifs <;> simp
    _ ≤ _ := by
        refine le_trans (sum_le_sum fun i _ => sum_le_sum fun j _ => ab fun v => ab fun l1 => ab fun l2 => le_rfl) (le_of_eq ?_)
        --> ⊢ ∑ i ∈ range (M * S), ∑ i_1 ∈ range (M * S), ∑ i_2 ∈ range U, ∑ i_3 ∈ range L, ∑ i_4 ∈ range L, |if i_3 + i_4 < L ∧ i / S < na i_2 i_3 ∧ i_1 / S < nb i_2 i_4 ∧ i / S + i_1 / S < nc (i_3 + i_4) then 0 else a i_2 i i_3 * b i_2 i_1 i_4| = …
        rw [sum_swap4]
        --> ⊢ ∑ c ∈ range U, ∑ d ∈ range L, ∑ a_1 ∈ range (M * S), ∑ b_1 ∈ range (M * S), ∑ i ∈ range L, |if d + i < L ∧ a_1 / S < na c d ∧ b_1 / S < nb c i ∧ a_1 / S + b_1 / S < nc (d + i) then 0 else a c a_1 d * b c b_1 i| = …
        refine sum_congr rfl fun v _ => sum_congr rfl fun l1 _ => ?_
        --> v : ℕ;  x✝¹ : v ∈ range U;  l1 : ℕ;  x✝ : l1 ∈ range L
        --> ⊢ ∑ a_1 ∈ range (M * S), ∑ b_1 ∈ range (M * S), ∑ i ∈ range L, |if l1 + i < L ∧ a_1 / S < na v l1 ∧ b_1 / S < nb v i ∧ a_1 / S + b_1 / S < nc (l1 + i) then 0 else a v a_1 l1 * b v b_1 i| = …
        rw [sum_comm_cycle]
        --> ⊢ ∑ z ∈ range L, ∑ x ∈ range (M * S), ∑ y ∈ range (M * S), |if l1 + z < L ∧ x / S < na v l1 ∧ y / S < nb v z ∧ x / S + y / S < nc (l1 + z) then 0 else a v x l1 * b v y z| = …
        refine sum_congr rfl fun l2 _ => ?_
        --> l2 : ℕ;  x✝ : l2 ∈ range L
        --> ⊢ ∑ x ∈ range (M * S), ∑ y ∈ range (M * S), |if l1 + l2 < L ∧ x / S < na v l1 ∧ y / S < nb v l2 ∧ x / S + y / S < nc (l1 + l2) then 0 else a v x l1 * b v y l2| = …
        simp only [sum_blocks]
        --> ⊢ ∑ K ∈ range M, ∑ i ∈ range S, ∑ K_1 ∈ range M, ∑ i_1 ∈ range S, |if l1 + l2 < L ∧ (K * S + i) / S < na v l1 ∧ (K_1 * S + i_1) / S < nb v l2 ∧ (K * S + i) / S + (K_1 * S + i_1) / S < nc (l1 + l2) then 0 else a v (K * S + i) l1 * b v (K_1 * S + i_1) l2| = …
        refine sum_congr rfl fun K1 _ => ?_
        --> K1 : ℕ;  x✝ : K1 ∈ range M
        --> ⊢ ∑ i ∈ range S, ∑ K ∈ range M, ∑ i_1 ∈ range S, |if l1 + l2 < L ∧ (K1 * S + i) / S < na v l1 ∧ (K * S + i_1) / S < nb v l2 ∧ (K1 * S + i) / S + (K * S + i_1) / S < nc (l1 + l2) then 0 else a v (K1 * S + i) l1 * b v (K * S + i_1) l2| = …
        rw [sum_comm]
        --> ⊢ ∑ y ∈ range M, ∑ x ∈ range S, ∑ i ∈ range S, |if l1 + l2 < L ∧ (K1 * S + x) / S < na v l1 ∧ (y * S + i) / S < nb v l2 ∧ (K1 * S + x) / S + (y * S + i) / S < nc (l1 + l2) then 0 else a v (K1 * S + x) l1 * b v (y * S + i) l2| = …
        refine sum_congr rfl fun K2 _ => ?_
        --> K2 : ℕ;  x✝ : K2 ∈ range M
        --> ⊢ ∑ x ∈ range S, ∑ i ∈ range S, |if l1 + l2 < L ∧ (K1 * S + x) / S < na v l1 ∧ (K2 * S + i) / S < nb v l2 ∧ (K1 * S + x) / S + (K2 * S + i) / S < nc (l1 + l2) then 0 else a v (K1 * S + x) l1 * b v (K2 * S + i) l2| = …
        rw [sum_congr rfl fun i hi => sum_congr rfl fun j hj => by rw [div_block hi, div_block hj]]
        --> ⊢ ∑ i ∈ range S, ∑ j ∈ range S, |if … then 0 else a v (K1 * S + i) l1 * b v (K2 * S + j) l2| = if l1 + l2 < L ∧ K1 < na v l1 ∧ K2 < nb v l2 ∧ K1 + K2 < nc (l1 + l2) then 0 else …
        split_ifs <;> simp [sum_mul_sum]

theorem toom_spec {E I : ℕ → ℕ → ℕ → ℝ} {d : ℕ → ℝ} {B1 B2 B3 L n m : ℕ} {P Q : ℕ → ℝ[X]}
    (V1 : Valid (E B1) (I B1) (d B1) B1) (V2 : Valid (E B2) (I B2) (d B2) B2) (V3 : Valid (E B3) (I B3) (d B3) B3)
    (hm : ∀ l < L, (nc l + 1) * (B3 * B2 * B1) ≤ m) (hP : ∀ v, Rep L n (a v) (P v)) (hQ : ∀ v, Rep L n (b v) (Q v)) :
    ∃ R, Rep L m (toom E I d B1 B2 B3 U na nb nc a b) R ∧
      Nm (2 * n) (dropped L n (B3 * B2 * B1) U na nb nc a b) (∑ v ∈ range U, P v * Q v - R) := by
  obtain ⟨R, hR⟩ := Rep.ex (L := L) (n := m) (a := toom E I d B1 B2 B3 U na nb nc a b)
    fun k hk l hl => if_neg (by have := hm l hl; /-> k : ℕ;  hk : m ≤ k;  l : ℕ;  hl : l < L;  this : (nc l + 1) * (B3 * B2 * B1) ≤ m  ⊢ ¬(0 < nc l ∧ k < (nc l + 1) * (B3 * B2 * B1)) -/ omega)
  --> R : ℝ[X];  hR : Rep L m (toom E I d B1 B2 B3 U na nb nc a b) R
  have hS := Nat.mul_pos (Nat.mul_pos V3.1 V2.1) V1.1
  --> hS : 0 < B3 * B2 * B1
  refine ⟨R, hR, dropped_spec hS hP hQ fun k => (hR.co k).trans (sum_congr rfl fun l _ => ?_)⟩
  --> k l : ℕ;  x✝ : l ∈ range L
  --> ⊢ toom E I d B1 B2 B3 U na nb nc a b k l = cv (Ker U na nb nc (B3 * B2 * B1) (fun v l K => a v K l) (fun v l K => b v K l) l) k
  unfold toom
  split_ifs with h
  --> h : 0 < nc l ∧ k < (nc l + 1) * (B3 * B2 * B1)
  --> ⊢ ipS (I B1) B1 (B3 * B2 * B1) nc (fun t1 => ipS (I B2) B2 (B3 * B2) nc fun t2 => ipS (I B3) B3 B3 nc fun t3 => pw U na nb nc (evS (E B3) B3 1 na (evS (E B2) B2 B3 na (evS (E B1) B1 (B3 * B2) na (fun v l K => a v K l) t1) t2) t3) (evS (E B3) B3 1 nb (evS (E B2) B2 B3 nb (evS (E B1) B1 (B3 * B2) nb (fun v l K => b v K l) t1) t2) t3)) l k / (d B3 * d B2 * d B1) = …
  · rw [level V1 (Nat.mul_pos V3.1 V2.1) rfl fun t1 => level V2 V3.1 rfl fun t2 =>
      level V3 one_pos (one_mul _).symm fun t3 => pw_eq, one_mul]
    --> ⊢ d B3 * d B2 * d B1 * … / (d B3 * d B2 * d B1) = cv (Ker U na nb nc (B3 * B2 * B1) (fun v l K => a v K l) (fun v l K => b v K l) l) k
    exact mul_div_cancel_left₀ _ (mul_ne_zero (mul_ne_zero V3.2.1 V2.2.1) V1.2.1)
  --> h : ¬(0 < nc l ∧ k < (nc l + 1) * (B3 * B2 * B1))
  --> ⊢ 0 = cv (Ker U na nb nc (B3 * B2 * B1) (fun v l K => a v K l) (fun v l K => b v K l) l) k
  · exact (ker_far hS h).symm

end

/-- The even parts of three products, as a sum of six products of half the length. -/
lemma even_products {L n : ℕ} {a b : ℕ → ℕ → ℕ → ℝ} {P Q : ℕ → ℝ[X]} (hP : ∀ v, Rep L n (a v) (P v)) (hQ : ∀ v, Rep L n (b v) (Q v)) :
    ∃ P' Q' : ℕ → ℝ[X], (∀ v, Rep L n (fun k l => a (v / 2) (2 * k + v % 2) l) (P' v)) ∧
      (∀ v, Rep L n (fun k l => if 2 * k < v % 2 then 0 else b (v / 2) (2 * k - v % 2) l) (Q' v)) ∧
      ∀ x, 2 * (∑ v ∈ range 6, P' v * Q' v).eval (x ^ 2) = (∑ v ∈ range 3, P v * Q v).eval x + (∑ v ∈ range 3, P v * Q v).eval (-x) := by
  choose P0 P1 p0 p1 _ pe using fun v => (hP v).split
  --> P0 P1 : ℕ → ℝ[X];  p0 : ∀ (v : ℕ), Rep L n (fun k l => a v (2 * k) l) (P0 v)
  --> p1 : ∀ (v : ℕ), Rep L n (fun k l => a v (2 * k + 1) l) (P1 v)
  --> h✝ : ∀ (v : ℕ), Rep L n (fun k l => if 2 * k < 1 then 0 else a v (2 * k - 1) l) (X * P1 v)
  --> pe : ∀ (v : ℕ) (x : ℝ), eval x (P v) = eval (x ^ 2) (P0 v) + x * eval (x ^ 2) (P1 v)
  choose Q0 Q1 q0 _ q1 qe using fun v => (hQ v).split
  --> Q0 Q1 : ℕ → ℝ[X];  q0 : ∀ (v : ℕ), Rep L n (fun k l => b v (2 * k) l) (Q0 v)
  --> h✝ : ∀ (v : ℕ), Rep L n (fun k l => b v (2 * k + 1) l) (Q1 v)
  --> q1 : ∀ (v : ℕ), Rep L n (fun k l => if 2 * k < 1 then 0 else b v (2 * k - 1) l) (X * Q1 v)
  --> qe : ∀ (v : ℕ) (x : ℝ), eval x (Q v) = eval (x ^ 2) (Q0 v) + x * eval (x ^ 2) (Q1 v)
  refine ⟨fun v => if v % 2 = 0 then P0 (v / 2) else P1 (v / 2), fun v => if v % 2 = 0 then Q0 (v / 2) else X * Q1 (v / 2),
    fun v => ?_, fun v => ?_, fun x => ?_⟩
  --> v : ℕ
  --> ⊢ Rep L n (fun k l => a (v / 2) (2 * k + v % 2) l) ((fun v => if v % 2 = 0 then P0 (v / 2) else P1 (v / 2)) v)
  · rcases Nat.mod_two_eq_zero_or_one v with c | c <;> simp only [c]
    --> c : v % 2 = 0
    --> ⊢ Rep L n (fun k l => a (v / 2) (2 * k + 0) l) (if True then P0 (v / 2) else P1 (v / 2))
    exacts [p0 _, p1 _]
  --> v : ℕ  ⊢ Rep L n … ((fun v => if v % 2 = 0 then Q0 (v / 2) else X * Q1 (v / 2)) v)
  · rcases Nat.mod_two_eq_zero_or_one v with c | c <;> simp only [c]
    --> c : v % 2 = 0
    --> ⊢ Rep L n (fun k l => if 2 * k < 0 then 0 else b (v / 2) (2 * k - 0) l) (if True then Q0 (v / 2) else X * Q1 (v / 2))
    exacts [by simpa using q0 (v / 2), q1 _]
  --> x : ℝ
  --> ⊢ 2 * eval (x ^ 2) (∑ v ∈ range 6, (fun v => if v % 2 = 0 then P0 (v / 2) else P1 (v / 2)) v * (fun v => if v % 2 = 0 then Q0 (v / 2) else X * Q1 (v / 2)) v) = …
  · simp [sum_range_succ, pe, qe]; ring

lemma integrate {L n : ℕ} {y : ℕ → ℕ → ℝ} {Y : ℝ[X]} {F f : ℝ → ℝ} {δ : ℝ} (h : Rep L n y Y) (dF : ∀ x, HasDerivAt F (f x) x)
    (b : ∀ x, |x| ≤ 1 → |f x + f (-x) - 2 * Y.eval (x ^ 2)| ≤ δ) :
    |F 1 - F (-1) - ∑ k ∈ range n, 2 / (2 * k + 1) * ∑ l ∈ range L, y k l| ≤ δ := by
  have D : ∀ x, HasDerivAt (fun x => F x - F (-x) - ∑ k ∈ range n, 2 / (2 * k + 1) * Y.coeff k * x ^ (2 * k + 1))
      (f x + f (-x) - 2 * Y.eval (x ^ 2)) x := fun x =>
    (((dF x).fun_sub ((dF (-x)).comp x (hasDerivAt_neg' x))).fun_sub
      (HasDerivAt.fun_sum fun k _ => (hasDerivAt_pow (2 * k + 1) x).const_mul _)).congr_deriv (by
        --> x : ℝ
        --> ⊢ f x - f (-x) * -1 - ∑ i ∈ range n, 2 / (2 * ↑i + 1) * Y.coeff i * (↑(2 * i + 1) * x ^ (2 * i + 1 - 1)) = f x + f (-x) - 2 * eval (x ^ 2) Y
        rw [eval_range h.cz, mul_sum]
        --> ⊢ … = f x + f (-x) - ∑ i ∈ range n, 2 * (Y.coeff i * (x ^ 2) ^ i)
        congr 1
        --> ⊢ f x - f (-x) * -1 = f x + f (-x)
        · ring
        --> ⊢ ∑ i ∈ range n, 2 / (2 * ↑i + 1) * Y.coeff i * (↑(2 * i + 1) * x ^ (2 * i + 1 - 1)) = ∑ i ∈ range n, 2 * (Y.coeff i * (x ^ 2) ^ i)
        · refine sum_congr rfl fun k _ => ?_
          --> k : ℕ;  x✝ : k ∈ range n
          --> ⊢ 2 / (2 * ↑k + 1) * Y.coeff k * (↑(2 * k + 1) * x ^ (2 * k + 1 - 1)) = 2 * (Y.coeff k * (x ^ 2) ^ k)
          push_cast; rw [pow_mul]; /-> ⊢ 2 / (2 * ↑k + 1) * Y.coeff k * ((2 * ↑k + 1) * (x ^ 2) ^ k) = 2 * (Y.coeff k * (x ^ 2) ^ k) -/ field_simp)
  simpa [h.co] using norm_image_sub_le_of_norm_deriv_le_segment_01' (fun x _ => (D x).hasDerivWithinAt)
    fun x hx => b x (abs_le.2 ⟨by linarith [hx.1], hx.2.le⟩)

/-! ## Machin's formula, because the bound needs more digits of π than the ball arithmetic has -/

def psum (f : ℕ → ℕ) (d : ℕ) : ℕ → ℕ := Nat.rec f (fun d g a => Nat.add (g a) (g (Nat.add a (Nat.pow 2 d)))) d

lemma psum_eq (f : ℕ → ℕ) (d a : ℕ) : psum f d a = ∑ i ∈ range (2 ^ d), f (a + i) := by
  induction d generalizing a with
  | zero => simp [psum]
  | succ d ih =>
    change psum f d a + psum f d (a + 2 ^ d) = _
    simp only [ih, pow_succ, mul_two, sum_range_add, add_assoc]

def aterm (S k i : ℕ) : ℕ := Nat.div S (Nat.mul (2 * i + 1) (Nat.pow k (2 * i + 1)))

lemma arctan_near (S k d v : ℕ) (hk : 1 < k)
    (h : psum (fun i => aterm S k (2 * i)) d 0 = v + psum (fun i => aterm S k (2 * i + 1)) d 0) (h0 : aterm S k (2 * 2 ^ d) = 0) :
    |S * Real.arctan (k : ℝ)⁻¹ - v| ≤ 2 ^ d + 1 := by
  have k1 : (1 : ℝ) < k := by exact_mod_cast hk
  set t : ℕ → ℝ := fun i => S / (((2 * i + 1) * k ^ (2 * i + 1) : ℕ) : ℝ) with ht
  have fl : ∀ i, (aterm S k i : ℝ) ≤ t i ∧ t i < aterm S k i + 1 := fun i => by
    --> i : ℕ  ⊢ ↑(aterm S k i) ≤ t i ∧ t i < ↑(aterm S k i) + 1
    have : aterm S k i = ⌊t i⌋₊ := (Nat.floor_div_eq_div _ _).symm
    rw [this]; /-> ⊢ ↑⌊t i⌋₊ ≤ t i ∧ t i < ↑⌊t i⌋₊ + 1 -/ exact ⟨Nat.floor_le (by positivity), Nat.lt_floor_add_one _⟩
  have an : Antitone t := fun i j hij => by
    --> i j : ℕ;  hij : i ≤ j  ⊢ t j ≤ t i
    simp only [ht]; push_cast; gcongr; /-> ⊢ 1 ≤ ↑k -/ exact k1.le
  have li : HasSum (fun i => (-1) ^ i * t i) (S * Real.arctan (k : ℝ)⁻¹) := by
    refine ((Real.hasSum_arctan (x := (k : ℝ)⁻¹) (by simpa using inv_lt_one_of_one_lt₀ k1)).mul_left (S : ℝ)).congr_fun fun i => ?_
    --> i : ℕ  ⊢ (-1) ^ i * t i = ↑S * ((-1) ^ i * (↑k)⁻¹ ^ (2 * i + 1) / ↑(2 * i + 1))
    simp only [ht]; push_cast; rw [inv_pow]; /-> ⊢ (-1) ^ i * (↑S / ((2 * ↑i + 1) * ↑k ^ (2 * i + 1))) = ↑S * ((-1) ^ i * (↑k ^ (2 * i + 1))⁻¹ / (2 * ↑i + 1)) -/ field_simp
  have b1 := an.alternating_series_le_tendsto li.tendsto_sum_nat (2 ^ d)
  --> b1 : ∑ i ∈ range (2 * 2 ^ d), (-1) ^ i * t i ≤ ↑S * Real.arctan (↑k)⁻¹
  have b2 := an.tendsto_le_alternating_series li.tendsto_sum_nat (2 ^ d)
  --> b2 : ↑S * Real.arctan (↑k)⁻¹ ≤ ∑ i ∈ range (2 * 2 ^ d + 1), (-1) ^ i * t i
  have ind : ∀ n, |∑ i ∈ range (2 * n), (-1) ^ i * t i - ∑ i ∈ range n, (aterm S k (2 * i) : ℝ)
      + ∑ i ∈ range n, (aterm S k (2 * i + 1) : ℝ)| ≤ n := by
    intro n
    --> n : ℕ
    induction n with
    --> ⊢ |∑ i ∈ range (2 * 0), (-1) ^ i * t i - ∑ i ∈ range 0, ↑(aterm S k (2 * i)) + ∑ i ∈ range 0, ↑(aterm S k (2 * i + 1))| ≤ ↑0
    | zero => simp
    | succ n ih =>
      --> ih : |∑ i ∈ range (2 * n), (-1) ^ i * t i - ∑ i ∈ range n, ↑(aterm S k (2 * i)) + ∑ i ∈ range n, ↑(aterm S k (2 * i + 1))| ≤ ↑n
      --> ⊢ |∑ i ∈ range (2 * (n + 1)), (-1) ^ i * t i - ∑ i ∈ range (n + 1), ↑(aterm S k (2 * i)) + ∑ i ∈ range (n + 1), ↑(aterm S k (2 * i + 1))| ≤ ↑(n + 1)
      rw [abs_le] at ih ⊢
      --> ih : -↑n ≤ … ∧ ∑ i ∈ range (2 * n), (-1) ^ i * t i - ∑ i ∈ range n, ↑(aterm S k (2 * i)) + ∑ i ∈ range n, ↑(aterm S k (2 * i + 1)) ≤ ↑n
      --> ⊢ -↑(n + 1) ≤ … ∧ ∑ i ∈ range (2 * (n + 1)), (-1) ^ i * t i - ∑ i ∈ range (n + 1), ↑(aterm S k (2 * i)) + ∑ i ∈ range (n + 1), ↑(aterm S k (2 * i + 1)) ≤ ↑(n + 1)
      simp only [Nat.mul_succ, sum_range_succ, pow_succ, (even_two_mul n).neg_one_pow]
      push_cast
      constructor <;> linarith [fl (2 * n), fl (2 * n + 1)]
  have e := congrArg (Nat.cast (R := ℝ)) h
  --> e : ↑(psum (fun i => aterm S k (2 * i)) d 0) = ↑(v + psum (fun i => aterm S k (2 * i + 1)) d 0)
  simp only [psum_eq, zero_add] at e
  --> e : ↑(∑ i ∈ range (2 ^ d), aterm S k (2 * i)) = ↑(v + ∑ i ∈ range (2 ^ d), aterm S k (2 * i + 1))
  have i := abs_le.1 (ind (2 ^ d))
  --> i : -↑(2 ^ d) ≤ ∑ i ∈ range (2 * 2 ^ d), (-1) ^ i * t i - ∑ i ∈ range (2 ^ d), ↑(aterm S k (2 * i)) + ∑ i ∈ range (2 ^ d), ↑(aterm S k (2 * i + 1)) ∧ ∑ i ∈ range (2 * 2 ^ d), (-1) ^ i * t i - ∑ i ∈ range (2 ^ d), ↑(aterm S k (2 * i)) + ∑ i ∈ range (2 ^ d), ↑(aterm S k (2 * i + 1)) ≤ ↑(2 ^ d)
  have f := (fl (2 * 2 ^ d)).2
  --> f : t (2 * 2 ^ d) < ↑(aterm S k (2 * 2 ^ d)) + 1
  rw [h0] at f
  --> f : t (2 * 2 ^ d) < ↑0 + 1
  rw [sum_range_succ, (even_two_mul _).neg_one_pow] at b2
  --> b2 : ↑S * Real.arctan (↑k)⁻¹ ≤ ∑ x ∈ range (2 * 2 ^ d), (-1) ^ x * t x + 1 * t (2 * 2 ^ d)
  push_cast at e i f
  --> e : ∑ x ∈ range (2 ^ d), ↑(aterm S k (2 * x)) = ↑v + ∑ x ∈ range (2 ^ d), ↑(aterm S k (2 * x + 1))
  --> i : -2 ^ d ≤ … ∧ … ≤ 2 ^ d;  f : t (2 * 2 ^ d) < 0 + 1
  rw [abs_le]; /-> ⊢ -(2 ^ d + 1) ≤ ↑S * Real.arctan (↑k)⁻¹ - ↑v ∧ ↑S * Real.arctan (↑k)⁻¹ - ↑v ≤ 2 ^ d + 1 -/ constructor <;> linarith

lemma pi_near {S d1 d2 v1 v2 : ℕ} (h1 : |S * Real.arctan ((5 : ℕ) : ℝ)⁻¹ - v1| ≤ 2 ^ d1 + 1)
    (h2 : |S * Real.arctan ((239 : ℕ) : ℝ)⁻¹ - v2| ≤ 2 ^ d2 + 1) :
    |S * Real.pi - (16 * v1 - 4 * v2)| ≤ 16 * 2 ^ d1 + 4 * 2 ^ d2 + 20 := by
  have := congrArg ((S : ℝ) * ·) Real.four_mul_arctan_inv_5_sub_arctan_inv_239
  --> this : ↑S * (4 * Real.arctan 5⁻¹ - Real.arctan 239⁻¹) = ↑S * (Real.pi / 4)
  rw [abs_le] at *
  --> h1 : -(2 ^ d1 + 1) ≤ ↑S * Real.arctan (↑5)⁻¹ - ↑v1 ∧ ↑S * Real.arctan (↑5)⁻¹ - ↑v1 ≤ 2 ^ d1 + 1
  --> h2 : -(2 ^ d2 + 1) ≤ ↑S * Real.arctan (↑239)⁻¹ - ↑v2 ∧ ↑S * Real.arctan (↑239)⁻¹ - ↑v2 ≤ 2 ^ d2 + 1
  --> ⊢ -(16 * 2 ^ d1 + 4 * 2 ^ d2 + 20) ≤ ↑S * Real.pi - (16 * ↑v1 - 4 * ↑v2) ∧ ↑S * Real.pi - (16 * ↑v1 - 4 * ↑v2) ≤ 16 * 2 ^ d1 + 4 * 2 ^ d2 + 20
  push_cast at *
  --> h1 : -(2 ^ d1 + 1) ≤ ↑S * Real.arctan 5⁻¹ - ↑v1 ∧ ↑S * Real.arctan 5⁻¹ - ↑v1 ≤ 2 ^ d1 + 1
  --> h2 : -(2 ^ d2 + 1) ≤ ↑S * Real.arctan 239⁻¹ - ↑v2 ∧ ↑S * Real.arctan 239⁻¹ - ↑v2 ≤ 2 ^ d2 + 1
  constructor <;> linarith

end Sk
end

/-! ## From the numerical facts to the hypotheses of the calibration -/

noncomputable section
namespace Sk
open Finset Polynomial Numerics

structure Near (x a r : ℝ) : Prop where
  le : |x - a| ≤ r

namespace Near
variable {x y a b r s : ℝ}
lemma exact (x : ℝ) : Near x x 0 := ⟨by simp⟩
lemma add (h : Near x a r) (g : Near y b s) : Near (x + y) (a + b) (r + s) := ⟨aof (aadd h.le g.le) (by ring) le_rfl⟩
lemma sub (h : Near x a r) (g : Near y b s) : Near (x - y) (a - b) (r + s) := ⟨aof (asub h.le g.le) (by ring) le_rfl⟩
lemma size (h : Near x a r) : |x| ≤ |a| + r := aof (aadd (le_refl |a|) h.le) (by ring) le_rfl
lemma mul (h : Near x a r) (g : Near y b s) : Near (x * y) (a * b) (mr a r b s) :=
  ⟨aof (aadd (amul (le_refl |a|) g.le) (amul h.le g.size)) (by ring) le_rfl⟩
lemma lo (h : Near x a r) : a - r ≤ x := by linarith [(abs_le.1 h.le).1]
lemma hi (h : Near x a r) : x ≤ a + r := by linarith [(abs_le.1 h.le).2]
end Near

lemma disc_spec {A B C a ar b br c cr e : ℝ} (h : 0 < Numerics.disc a ar b br c cr e) (hA : Near A a ar) (hB : Near B b br)
    (hC : Near C c cr) (x y : ℝ) : 0 ≤ A * y ^ 2 + 2 * B * x * y + (C + e) * x ^ 2 := by
  obtain ⟨h1, h2⟩ := lt_min_iff.1 h
  --> h1 : 0 < a - ar;  h2 : 0 < (a - ar) * (c - cr + e) - (|b| + br) ^ 2
  have : 0 ≤ (a - ar) * y ^ 2 + 2 * B * x * y + (c - cr + e) * x ^ 2 := by
    apply le_of_mul_le_mul_left _ h1
    --> ⊢ (a - ar) * 0 ≤ (a - ar) * ((a - ar) * y ^ 2 + 2 * B * x * y + (c - cr + e) * x ^ 2)
    linarith [sq_nonneg ((a - ar) * y + B * x), mul_nonneg h2.le (sq_nonneg x), mul_le_mul_of_nonneg_right (sq_le hB.size) (sq_nonneg x)]
  linarith [mul_le_mul_of_nonneg_right hA.lo (sq_nonneg y), mul_le_mul_of_nonneg_right hC.lo (sq_nonneg x)]

lemma mass_eq : mass = pionMass := by norm_num [mass, pionMass]

lemma riccati_spec {d th q N Nm Nr D Dm Dr c cm cr s sm sr c1 c1m c1r s1 s1m s1r z zm zr el elm elr mu mum mur al alm alr
    be bem ber al1 al1m al1r be1 be1m be1r : ℝ}
    (h : 0 < riccati d th q Nm Nr Dm Dr cm cr sm sr c1m c1r s1m s1r zm zr elm elr mum mur alm alr bem ber al1m al1r be1m be1r)
    (hN : Near N Nm Nr) (hD : Near D Dm Dr) (hc : Near c cm cr) (hs : Near s sm sr) (hc1 : Near c1 c1m c1r)
    (hs1 : Near s1 s1m s1r) (hz : Near z zm zr) (hel : Near el elm elr) (hmu : Near mu mum mur) (hal : Near al alm alr)
    (hbe : Near be bem ber) (hal1 : Near al1 al1m al1r) (hbe1 : Near be1 be1m be1r) (t0 : 0 ≤ th) (t1 : th ≤ Kl)
    (N0 : 0 ≤ N) (D0 : 0 < D) :
    Ric Kl d (N ^ 2 + 2 * D ^ 2) ((pionMass * d) ^ 2 * N ^ 2 / D ^ 4 + el)
      ((pionMass * d) ^ 2 * N ^ 2 / D ^ 4 + 2 * d ^ 2 / D ^ 2 + mu) c s c1 s1 z al be al1 (q * be + N * be1) := by
  obtain ⟨h1, h2⟩ := lt_min_iff.1 h
  --> h2 : 0 < disc (1 - th * (zm * zm)) (0 + mr th 0 (zm * zm) (mr zm zr zm zr)) (th * (zm * s1m) - bem) (mr th 0 (zm * s1m) (mr zm zr s1m s1r) + ber) (mum - (q * bem + Nm * be1m) - th * (s1m * s1m)) (mur + (mr q 0 bem ber + mr Nm Nr be1m be1r) + mr th 0 (s1m * s1m) (mr s1m s1r s1m s1r)) ((mass * d) ^ 2 * max (Nm - Nr) 0 ^ 2 / (Dm + Dr) ^ 4 + 2 * d ^ 2 / (Dm + Dr) ^ 2 + d ^ 2 * max (zm - zr) 0 ^ 2 / 2 - 1 / Kl)
  have Dh := hD.hi
  --> Dh : D ≤ Dm + Dr
  have Nl := max_le hN.lo N0
  --> Nl : max (Nm - Nr) 0 ≤ N
  have u : (mass * d) ^ 2 * max (Nm - Nr) 0 ^ 2 / (Dm + Dr) ^ 4 ≤ (pionMass * d) ^ 2 * N ^ 2 / D ^ 4 := by
    rw [mass_eq]; /-> ⊢ (pionMass * d) ^ 2 * max (Nm - Nr) 0 ^ 2 / (Dm + Dr) ^ 4 ≤ (pionMass * d) ^ 2 * N ^ 2 / D ^ 4 -/ gcongr
  have v : 2 * d ^ 2 / (Dm + Dr) ^ 2 ≤ 2 * d ^ 2 / D ^ 2 := by gcongr
  refine ⟨th, max (zm - zr) 0, t0, t1, le_max_right _ _, max_le_max hz.lo le_rfl, fun x y => ?_, fun x y => ?_⟩
  --> x y : ℝ
  --> ⊢ 0 ≤ (N ^ 2 + 2 * D ^ 2 - th * s ^ 2) * y ^ 2 + 2 * (th * s * s1 - al) * x * y + ((pionMass * d) ^ 2 * N ^ 2 / D ^ 4 + el - al1 + th * (63 / 64 * (c * s1 - s * c1) ^ 2 - s1 ^ 2) - 1 / Kl) * x ^ 2
  · linarith only [mul_le_mul_of_nonneg_right u (sq_nonneg x), disc_spec h1
      (((hN.mul hN).add ((Near.exact 2).mul (hD.mul hD))).sub ((Near.exact th).mul (hs.mul hs)))
      (((Near.exact th).mul (hs.mul hs1)).sub hal)
      ((hel.sub hal1).add ((Near.exact th).mul (((Near.exact (63 / 64)).mul (((hc.mul hs1).sub (hs.mul hc1)).mul ((hc.mul hs1).sub (hs.mul hc1)))).sub (hs1.mul hs1)))) x y]
  --> x y : ℝ
  --> ⊢ 0 ≤ (1 - th * z ^ 2) * y ^ 2 + 2 * (th * z * s1 - be) * x * y + (… + mu + d ^ 2 * max (zm - zr) 0 ^ 2 / 2 - (q * be + N * be1) - th * s1 ^ 2 - 1 / Kl) * x ^ 2
  · linarith only [mul_le_mul_of_nonneg_right (add_le_add u v) (sq_nonneg x), disc_spec h2
      ((Near.exact 1).sub ((Near.exact th).mul (hz.mul hz)))
      (((Near.exact th).mul (hz.mul hs1)).sub hbe)
      ((hmu.sub (((Near.exact q).mul hbe).add (hN.mul hbe1))).sub ((Near.exact th).mul (hs1.mul hs1))) x y]

lemma L0_lt : L0 < L := by decide
lemma L_pos : 0 < L := by decide
lemma Kb_ge : 1 ≤ Kb := one_le_pow₀ one_le_two
lemma Kl_ge : 1 ≤ Kl := one_le_pow₀ one_le_two
lemma Kg_ge : 1 ≤ Kg := one_le_pow₀ one_le_two
lemma eps_pos : 0 < eps := one_div_pos.2 (pow_pos two_pos _)

lemma cover {n : ℕ} (hn : 0 < n) {x : ℝ} (hx : |x| ≤ 1) :
    ∃ i < n, |((2 * i + 1 : ℕ) : ℝ) / n - 1| ≤ 1 ∧ |x - (((2 * i + 1 : ℕ) : ℝ) / n - 1)| ≤ 1 / n := by
  have n0 : (0 : ℝ) < n := by exact_mod_cast hn
  obtain ⟨x1, x2⟩ := abs_le.1 hx
  --> x1 : -1 ≤ x;  x2 : x ≤ 1
  obtain ⟨i, hi, a, b⟩ : ∃ i < n, (i : ℝ) ≤ (x + 1) * n / 2 ∧ (x + 1) * n / 2 ≤ i + 1 := by
    rcases x2.eq_or_lt with rfl | c
    --> hx : |1| ≤ 1;  x1 : -1 ≤ 1;  x2 : 1 ≤ 1  ⊢ ∃ i < n, ↑i ≤ (1 + 1) * ↑n / 2 ∧ (1 + 1) * ↑n / 2 ≤ ↑i + 1
    · exact ⟨n - 1, by omega, by rw [Nat.cast_pred hn]; /-> ⊢ ↑n - 1 ≤ (1 + 1) * ↑n / 2 ∧ (1 + 1) * ↑n / 2 ≤ ↑n - 1 + 1 -/ constructor <;> linarith⟩
    --> c : x < 1
    · have : 0 ≤ (x + 1) * n / 2 := by nlinarith
      exact ⟨_, (Nat.floor_lt this).2 (by nlinarith), Nat.floor_le this, (Nat.lt_floor_add_one _).le⟩
  have c : (i : ℝ) + 1 ≤ n := by exact_mod_cast hi
  have e1 := div_mul_cancel₀ (2 * i + 1 : ℝ) n0.ne'
  --> e1 : (2 * ↑i + 1) / ↑n * ↑n = 2 * ↑i + 1
  have e2 := div_mul_cancel₀ (1 : ℝ) n0.ne'
  --> e2 : 1 / ↑n * ↑n = 1
  have i0 : (0 : ℝ) ≤ i := i.cast_nonneg
  refine ⟨i, hi, abs_le.2 ⟨?_, ?_⟩, abs_le.2 ⟨?_, ?_⟩⟩ <;> apply le_of_mul_le_mul_right _ n0 <;> push_cast <;> linarith

section
variable (j : ℕ) (x : ℝ)
lemma eN : (sp (cN j) 2).eval x = p j + q j * x := by simp [sp_eval, sum_range_succ, cN]
lemma eN2 : (sp (cN2 j) 3).eval x = (p j + q j * x) ^ 2 := by simp [sp_eval, sum_range_succ, cN2]; /-> ⊢ p j ^ 2 + 2 * p j * q j * x + q j ^ 2 * x ^ 2 = (p j + q j * x) ^ 2 -/ ring
lemma eD4 : (sp (cD4 j) 5).eval x = (1 - bend j * x) ^ 4 := by simp [sp_eval, sum_range_succ, cD4, Nat.choose]; /-> ⊢ 1 + -(4 * bend j * x) + 6 * bend j ^ 2 * x ^ 2 + 4 * (-bend j) ^ 3 * x ^ 3 + (-bend j) ^ 4 * x ^ 4 = (1 - bend j * x) ^ 4 -/ ring
lemma eA : (sp (cA j) 3).eval x = (p j + q j * x) ^ 2 + 2 * (1 - bend j * x) ^ 2 := by
  simp [sp_eval, sum_range_succ, cA, cN2, cD2]; /-> ⊢ p j ^ 2 + 2 + (2 * p j * q j + -(2 * (2 * bend j))) * x + (q j ^ 2 + 2 * bend j ^ 2) * x ^ 2 = … -/ ring
lemma cU_eq (i : ℕ) : cU j i = (pionMass * dl j) ^ 2 * cN2 j i := by rw [← mass_eq, cU, mass]; /-> ⊢ (1 * dl j / 2) ^ 2 * cN2 j i = (1 / 2 * dl j) ^ 2 * cN2 j i -/ ring
lemma eU : (sp (cU j) 3).eval x = (pionMass * dl j) ^ 2 * (p j + q j * x) ^ 2 := by
  simp [sp_eval, sum_range_succ, cU_eq, cN2]; /-> ⊢ (pionMass * dl j) ^ 2 * p j ^ 2 + (pionMass * dl j) ^ 2 * (2 * p j * q j) * x + (pionMass * dl j) ^ 2 * q j ^ 2 * x ^ 2 = … -/ ring
lemma eUV : (sp (cUV j) 3).eval x = (pionMass * dl j) ^ 2 * (p j + q j * x) ^ 2 + 2 * dl j ^ 2 * (1 - bend j * x) ^ 2 := by
  simp [sp_eval, sum_range_succ, cUV, cU_eq, cN2, cD2, dl2]; /-> ⊢ (pionMass * dl j) ^ 2 * p j ^ 2 + 2 * dl j ^ 2 + ((pionMass * dl j) ^ 2 * (2 * p j * q j) + -(2 * dl j ^ 2 * (2 * bend j))) * x + ((pionMass * dl j) ^ 2 * q j ^ 2 + 2 * dl j ^ 2 * bend j ^ 2) * x ^ 2 = … -/ ring
end

/-- The polynomials of piece `j`. -/
structure Polys (j : ℕ) where
  (EL UH ZH U Z W : ℝ[X])
  el : Rep L (terms j) (base j 4) EL
  uh : Rep L (terms j) (base j 5) UH
  zh : Rep L (terms j) (base j 6) ZH
  u : Rep L (terms j) (base j 7) U
  z : Rep L (terms j) (base j 8) Z
  w : Rep L (terms j) (base j 9) W
  eu : U = sp (cD4 j) 5 * UH
  ez : Z = sp (cD4 j) 5 * ZH

lemma polys (F : Facts) {j : ℕ} (hj : j < J) : Nonempty (Polys j) := by
  choose P h using fun s => Rep.ex (L := L) (n := terms j) (a := base j s) fun k hk l _ => if_neg (by omega)
  --> P : ℕ → ℝ[X];  h : ∀ (s : ℕ), Rep L (terms j) (base j s) (P s)
  exact ⟨⟨P 4, P 5, P 6, P 7, P 8, P 9, h 4, h 5, h 6, h 7, h 8, h 9,
    ((h 7).mono (terms j + 5)).unique ((h 5).conv (cD4 j) 5) (F.1 j hj 0 (by omega)),
    ((h 8).mono (terms j + 5)).unique ((h 6).conv (cD4 j) 5) (F.1 j hj 1 (by omega))⟩⟩

def Product (j x U : ℕ) (a b : ℕ → ℕ → ℕ → ℝ) (c : ℕ → ℕ → ℝ) (e : ℝ) : Prop :=
  c = toom ev ip ipden (plan j x 0) (plan j x 1) (plan j x 2) U (na j x) (nb j x) (nc j x) a b ∧
  e = dropped L (span j) (plan j x 2 * plan j x 1 * plan j x 0) U (na j x) (nb j x) (nc j x) a b

lemma multiply {nb : ℕ → ℕ → ℕ → ℕ → ℕ} (F : Facts) {j : ℕ} (hj : j < J) (x U : ℕ) (hx : x < 5) (a b : ℕ → ℕ → ℕ → ℝ) (P Q : ℕ → ℝ[X])
    (c : ℕ → ℕ → ℝ) (e : ℝ) (hP : ∀ v, Rep L (span j) (a v) (P v)) (hQ : ∀ v, Rep L (span j) (b v) (Q v))
    (hc : c = toom ev ip ipden (plan j x 0) (plan j x 1) (plan j x 2) U (na j x) (nb j x) (nc j x) a b)
    (he : e = dropped L (span j) (plan j x 2 * plan j x 1 * plan j x 0) U (na j x) (nb j x) (nc j x) a b) :
    ∃ R, Rep L (span j - 2) c R ∧ Nm (2 * span j) e (∑ v ∈ range U, P v * Q v - R) := by
  obtain ⟨-, -, -, -, -, -, -, -, -, -, f1, f2, f3, -⟩ := F
  --> f1 : ∀ B < 17, ∀ k < 2 * B, ∀ i < B, ∀ i2 < B, ∑ t ∈ range B, ip B k t * (ev B (2 * t) i * ev B (2 * t) i2 + (-1) ^ k * (ev B (2 * t + 1) i * ev B (2 * t + 1) i2)) = if i + i2 = k then ipden B else 0
  --> f2 : ∀ j < J, ∀ x < 5, ∀ i < 3, 0 < plan j x i ∧ plan j x i < 17
  --> f3 : ∀ j < J, ∀ x < 5, ∀ l < L, (nc j x l + 1) * block j x + 2 ≤ span j
  have V : ∀ i < 3, Valid (ev (plan j x i)) (ip (plan j x i)) (ipden (plan j x i)) (plan j x i) := fun i hi =>
    ⟨(f2 j hj x hx i hi).1, by unfold ipden; positivity, f1 _ (f2 j hj x hx i hi).2⟩
  subst hc he
  --> ⊢ ∃ R, Rep L (span j - 2) (toom ev ip ipden (plan j x 0) (plan j x 1) (plan j x 2) U (na j x) (nb j x) (nc j x) a b) R ∧ Nm (2 * span j) (dropped L (span j) (plan j x 2 * plan j x 1 * plan j x 0) U (na j x) (nb j x) (nc j x) a b) (∑ v ∈ range U, P v * Q v - R)
  exact toom_spec (V 0 (by omega)) (V 1 (by omega)) (V 2 (by omega)) (fun l hl => Nat.le_sub_of_add_le (f3 j hj x hx l hl)) hP hQ

lemma span_ge (j : ℕ) : terms j + 16 ≤ span j := Nat.le_add_right _ _

lemma square_spec (F : Facts) {j x : ℕ} (hj : j < J) (hx : x < 5) {P T : ℝ[X]} (hP : Rep L (terms j) (base j (7 + x)) P)
    (hT : Rep L (span j) (target j x) T) : Nm (2 * span j) (square j x) (P * P - T) := by
  have := span_ge j
  --> this : terms j + 16 ≤ span j
  unfold square
  extract_lets -merge _ _ _ Sa _ _ _ _ _ _ _ _ _ _ Sout Sdrop
  --> Sa San✝ Sa0✝ : ℕ → ℕ → ℕ → ℝ;  Sa1✝ : ℕ → ℕ → ℕ → ℕ → ℝ;  Sa2✝ : ℕ → ℕ → ℕ → ℕ → ℕ → ℝ
  --> Sa3✝ : ℕ → ℕ → ℕ → ℕ → ℕ → ℕ → ℝ;  Sc3✝ : ℕ → ℕ → ℕ → ℕ → ℕ → ℝ;  Sc2✝ : ℕ → ℕ → ℕ → ℕ → ℝ
  --> Sc1✝ : ℕ → ℕ → ℕ → ℝ;  Sc0✝ Sc✝ Sout : ℕ → ℕ → ℝ;  Sdrop : ℝ
  --> ⊢ Nm (2 * span j) (∑ k ∈ range (span j), |∑ l ∈ range L, (Sout k l - target j x k l)| + Sdrop) (P * P - T)
  obtain ⟨R, h1, h2⟩ := multiply (nb := na) F hj x 1 hx Sa Sa (fun _ => P) (fun _ => P) Sout Sdrop (fun _ => hP.mono _) (fun _ => hP.mono _) rfl rfl
  --> R : ℝ[X];  h1 : Rep L (span j - 2) Sout R;  h2 : Nm (2 * span j) Sdrop (∑ v ∈ range 1, P * P - R)
  rw [show P * P - T = R - T + (∑ _ ∈ range 1, P * P - R) by simp]
  --> ⊢ Nm (2 * span j) … (R - T + (∑ x ∈ range 1, P * P - R))
  exact (((h1.mono (span j)).sub hT).nm (2 * span j)).add h2

lemma boundary_sum (j s i : ℕ) : ∑ l ∈ range L, boundary j s i l =
    (∑ l ∈ range L, edge j s (2 + i) l - 2 * dl j * nodeval (j + s) (2 + i)) * ∑ l ∈ range L, edge j s i l := by
  rw [nodeval, mul_sum (a := 2 * dl j), ← sum_sub_distrib, sum_mul_sum]
  --> ⊢ ∑ l ∈ range L, boundary j s i l = ∑ i_1 ∈ range L, ∑ j_1 ∈ range L, (edge j s (2 + i) i_1 - 2 * dl j * node (j + s) (2 + i) i_1) * edge j s i j_1
  unfold boundary
  --> ⊢ (∑ l ∈ range L, ∑ l1 ∈ range L, ∑ l2 ∈ range L, if min (l1 + l2) (L - 1) = l then (edge j s (2 + i) l1 - 2 * dl j * node (j + s) (2 + i) l1) * edge j s i l2 else 0) = …
  rw [← sum_comm_cycle]
  --> ⊢ (∑ x ∈ range L, ∑ y ∈ range L, ∑ z ∈ range L, if min (x + y) (L - 1) = z then (edge j s (2 + i) x - 2 * dl j * node (j + s) (2 + i) x) * edge j s i y else 0) = …
  refine sum_congr rfl fun l1 _ => sum_congr rfl fun l2 _ => ?_
  --> l1 : ℕ;  x✝¹ : l1 ∈ range L;  l2 : ℕ;  x✝ : l2 ∈ range L
  --> ⊢ (∑ z ∈ range L, if min (l1 + l2) (L - 1) = z then (edge j s (2 + i) l1 - 2 * dl j * node (j + s) (2 + i) l1) * edge j s i l2 else 0) = (edge j s (2 + i) l1 - 2 * dl j * node (j + s) (2 + i) l1) * edge j s i l2
  rw [sum_ite_eq, if_pos (mem_range.2 (by have := L_pos; /-> this : 0 < L  ⊢ min (l1 + l2) (L - 1) < L -/ omega))]

lemma grouped (M : ℕ) (y nm Q : ℕ → ℕ → ℝ)
    (h : ∀ g l, nm g l = ∑ i ∈ range 16, 2 * common g / ((2 * (g * 16 + i) + 1 : ℕ) : ℝ) * y (g * 16 + i) l) :
    ∑ k ∈ range (M * 16), 2 / (2 * k + 1) * ∑ l ∈ range L, y k l =
      ∑ l ∈ range L, ∑ g ∈ range M, Q g l + ∑ g ∈ range M, (∑ l ∈ range L, (nm g l - common g * Q g l)) / common g := by
  rw [sum_blocks, sum_comm (s := range L), ← sum_add_distrib]
  --> ⊢ ∑ K ∈ range M, ∑ i ∈ range 16, 2 / (2 * ↑(K * 16 + i) + 1) * ∑ l ∈ range L, y (K * 16 + i) l = ∑ x ∈ range M, (∑ x_1 ∈ range L, Q x x_1 + (∑ l ∈ range L, (nm x l - common x * Q x l)) / common x)
  refine sum_congr rfl fun g _ => ?_
  --> g : ℕ;  x✝ : g ∈ range M
  --> ⊢ ∑ i ∈ range 16, 2 / (2 * ↑(g * 16 + i) + 1) * ∑ l ∈ range L, y (g * 16 + i) l = ∑ x ∈ range L, Q g x + (∑ l ∈ range L, (nm g l - common g * Q g l)) / common g
  have c : common g ≠ 0 := by unfold common; /-> ⊢ ∏ i ∈ range 16, ↑(2 * (g * 16 + i) + 1) ≠ 0 -/ positivity
  rw [sum_sub_distrib, ← mul_sum, sub_div, mul_div_cancel_left₀ _ c, add_sub_cancel]
  --> ⊢ … = (∑ x ∈ range L, nm g x) / common g
  simp only [h, mul_sum, sum_div]
  --> ⊢ ∑ x ∈ range 16, ∑ i ∈ range L, 2 / (2 * ↑(g * 16 + x) + 1) * y (g * 16 + x) i = ∑ x ∈ range L, ∑ i ∈ range 16, 2 * common g / ↑(2 * (g * 16 + i) + 1) * y (g * 16 + i) x / common g
  rw [sum_comm]
  --> ⊢ ∑ y_1 ∈ range L, ∑ x ∈ range 16, 2 / (2 * ↑(g * 16 + x) + 1) * y (g * 16 + x) y_1 = …
  refine sum_congr rfl fun l _ => sum_congr rfl fun i _ => ?_
  --> l : ℕ;  x✝¹ : l ∈ range L;  i : ℕ;  x✝ : i ∈ range 16
  --> ⊢ 2 / (2 * ↑(g * 16 + i) + 1) * y (g * 16 + i) l = … * y (g * 16 + i) l / common g
  push_cast; /-> ⊢ 2 / (2 * (↑g * 16 + ↑i) + 1) * y (g * 16 + i) l = 2 * common g / (2 * (↑g * 16 + ↑i) + 1) * y (g * 16 + i) l / common g -/ field_simp

namespace Polys
variable {j : ℕ} (P : Polys j)

def Cp := 1 - P.U
def Sp := sp (cN j) 2 * P.Z
def PC := sp (cA j) 3 * derivative P.Cp
def PS := sp (cN2 j) 3 * derivative P.Sp
def UU := sp (cU j) 3 * P.UH - P.EL
def NU := P.EL + C (dl2 j) * P.W
def OM := C (dl j) * (sp (cN j) 2 * P.W)
def RC (A : ℝ[X]) := -(P.UU + derivative P.PC + A)
def RS (B : ℝ[X]) := sp (cN j) 2 * (sp (cUV j) 3 * P.ZH + B) - derivative P.PS

lemma rc : Rep L (terms j + 1) (cs j) P.Cp := ((Rep.one L_pos).mono _).sub (P.u.mono _)
lemma rs : Rep L (terms j + 2) (sn j) P.Sp := P.z.conv _ _
lemma rpc : Rep L (terms j + 1 + 3) (Pc j) P.PC := P.rc.der.conv _ _
lemma rps : Rep L (terms j + 2 + 3) (Ps j) P.PS := P.rs.der.conv _ _
lemma ruu : Rep L (terms j + 3) (Uu j) P.UU := (P.uh.conv _ _).sub (P.el.mono _)
lemma rnu : Rep L (terms j) (nu j) P.NU := P.el.add (P.w.smul _)
lemma rom : Rep L (terms j + 2) (om j) P.OM := (P.w.conv _ _).smul _

def ActionSpec : Prop :=
  (∀ x, |x| ≤ 1 → |P.Cp.eval x| ≤ 2 ∧ |P.Sp.eval x| ≤ 2 ∧ |(sp (cN j) 2).eval x| ≤ p j + q j) →
    (∀ x, |x| ≤ 1 → |(P.RC (P.EL * P.U)).eval x| ≤ eps ∧ |(P.RS (P.NU * P.Z)).eval x| ≤ eps) ∧
    ∀ I : ℝ → ℝ, (∀ x, HasDerivAt I ((P.Cp * P.RC (P.EL * P.U) + P.Sp * P.RS (P.NU * P.Z) + P.UU - P.OM ^ 2).eval x) x) →
      |I 1 - I (-1) - dl j * ∑ l ∈ range L, number j l
        + ∑ l ∈ range L, (boundary j 1 0 l + boundary j 1 1 l - boundary j 0 0 l - boundary j 0 1 l)| ≤ eps ^ 2

lemma action_abs (F : Facts) (hj : j < J) (Aout Bout Eout rawc raws rc rs numer quot : ℕ → ℕ → ℝ) (lf rg : ℕ → ℕ → ℕ → ℝ)
    (Adrop Bdrop Edrop : ℝ) (hA : Product j 2 1 (fun _ => base j 4) (fun _ => base j 7) Aout Adrop)
    (hB : Product j 3 1 (fun _ => nu j) (fun _ => base j 8) Bout Bdrop)
    (hE : Product j 4 6 (fun v k l => lf (v / 2) (2 * k + v % 2) l)
      (fun v k l => if 2 * k < v % 2 then 0 else rg (v / 2) (2 * k - v % 2) l) Eout Edrop)
    (hrawc : rawc = fun k l => -(Uu j k l + ((k + 1 : ℕ) : ℝ) * Pc j (k + 1) l + Aout k l))
    (hraws : raws = fun k l => ∑ i ∈ range (min (k + 1) 2), cN j i * (UVz j (k - i) l + Bout (k - i) l)
      - ((k + 1 : ℕ) : ℝ) * Ps j (k + 1) l)
    (hrc : rc = fun k l => if l < L0 then 0 else if l = L0 then ∑ i ∈ range (L0 + 1), rawc k i else rawc k l)
    (hrs : rs = fun k l => if l < L0 then 0 else if l = L0 then ∑ i ∈ range (L0 + 1), raws k i else raws k l)
    (hlf : lf = fun v k l => if v = 0 then -base j 7 k l else if v = 1 then sn j k l else -om j k l)
    (hrg : rg = fun v k l => if v = 0 then rc k l else if v = 1 then rs k l else om j k l)
    (hn : ∀ g l, numer g l = ∑ i ∈ range 16, 2 * common g / ((2 * (g * 16 + i) + 1 : ℕ) : ℝ)
      * (Eout (g * 16 + i) l + (rc (2 * (g * 16 + i)) l + Uu j (2 * (g * 16 + i)) l)))
    (h : (if ∑ k ∈ range (span j), |∑ l ∈ range L, rc k l| + Adrop ≤ eps ∧
      ∑ k ∈ range (span j), |∑ l ∈ range L, rs k l| + (p j + q j) * Bdrop ≤ eps ∧
      |∑ l ∈ range L, (∑ g ∈ range (span j / 16 + 1), quot g l - dl j * number j l
          + (boundary j 1 0 l + boundary j 1 1 l - boundary j 0 0 l - boundary j 0 1 l))
        + ∑ g ∈ range (span j / 16 + 1), (∑ l ∈ range L, (numer g l - common g * quot g l)) / common g|
        + 2 * (Edrop + 2 * Adrop + 2 * ((p j + q j) * Bdrop)) ≤ eps ^ 2 then 1 else 0) = 1) : P.ActionSpec := by
  intro hb
  --> hb : ∀ (x : ℝ), |x| ≤ 1 → |eval x P.Cp| ≤ 2 ∧ |eval x P.Sp| ≤ 2 ∧ |eval x (sp (cN j) 2)| ≤ p j + q j
  --> ⊢ (∀ (x : ℝ), |x| ≤ 1 → |eval x (P.RC (P.EL * P.U))| ≤ eps ∧ |eval x (P.RS (P.NU * P.Z))| ≤ eps) ∧ ∀ (I : ℝ → ℝ), (∀ (x : ℝ), HasDerivAt I (eval x (P.Cp * P.RC (P.EL * P.U) + P.Sp * P.RS (P.NU * P.Z) + P.UU - P.OM ^ 2)) x) → |I 1 - I (-1) - dl j * ∑ l ∈ range L, number j l + ∑ l ∈ range L, (boundary j 1 0 l + boundary j 1 1 l - boundary j 0 0 l - boundary j 0 1 l)| ≤ eps ^ 2
  have := span_ge j
  --> this : terms j + 16 ≤ span j
  obtain ⟨f1, f2, f3⟩ := of_not_not fun c => zero_ne_one ((if_neg c).symm.trans h)
  --> f1 : ∑ k ∈ range (span j), |∑ l ∈ range L, rc k l| + Adrop ≤ eps
  --> f2 : ∑ k ∈ range (span j), |∑ l ∈ range L, rs k l| + (p j + q j) * Bdrop ≤ eps
  --> f3 : |∑ l ∈ range L, (∑ g ∈ range (span j / 16 + 1), quot g l - dl j * number j l + (boundary j 1 0 l + boundary j 1 1 l - boundary j 0 0 l - boundary j 0 1 l)) + ∑ g ∈ range (span j / 16 + 1), (∑ l ∈ range L, (numer g l - common g * quot g l)) / common g| + 2 * (Edrop + 2 * Adrop + 2 * ((p j + q j) * Bdrop)) ≤ eps ^ 2
  clear h
  obtain ⟨A, a1, a2⟩ := multiply (nb := nb) F hj 2 1 (by omega) _ _ (fun _ => P.EL) (fun _ => P.U) Aout Adrop
    (fun _ => P.el.mono _) (fun _ => P.u.mono _) hA.1 hA.2
  --> A : ℝ[X];  a1 : Rep L (span j - 2) Aout A;  a2 : Nm (2 * span j) Adrop (∑ v ∈ range 1, P.EL * P.U - A)
  obtain ⟨B, b1, b2⟩ := multiply (nb := nb) F hj 3 1 (by omega) _ _ (fun _ => P.NU) (fun _ => P.Z) Bout Bdrop
    (fun _ => P.rnu.mono _) (fun _ => P.z.mono _) hB.1 hB.2
  --> B : ℝ[X];  b1 : Rep L (span j - 2) Bout B;  b2 : Nm (2 * span j) Bdrop (∑ v ∈ range 1, P.NU * P.Z - B)
  rw [sum_range_one] at a2 b2
  --> a2 : Nm (2 * span j) Adrop (P.EL * P.U - A);  b2 : Nm (2 * span j) Bdrop (P.NU * P.Z - B)
  have c1 : Rep L (span j) rc (P.RC A) := by
    subst hrc hrawc
    --> hrg : rg = fun v k l => if v = 0 then (fun k l => if l < L0 then 0 else if l = L0 then ∑ i ∈ range (L0 + 1), (fun k l => -(Uu j k l + ↑(k + 1) * Pc j (k + 1) l + Aout k l)) k i else (fun k l => -(Uu j k l + ↑(k + 1) * Pc j (k + 1) l + Aout k l)) k l) k l else if v = 1 then rs k l else om j k l
    --> hn : ∀ (g l : ℕ), numer g l = ∑ i ∈ range 16, … * (Eout (g * 16 + i) l + ((fun k l => if l < L0 then 0 else if l = L0 then ∑ i ∈ range (L0 + 1), (fun k l => -(Uu j k l + ↑(k + 1) * Pc j (k + 1) l + Aout k l)) k i else (fun k l => -(Uu j k l + ↑(k + 1) * Pc j (k + 1) l + Aout k l)) k l) (2 * (g * 16 + i)) l + Uu j (2 * (g * 16 + i)) l))
    --> f1 : ∑ k ∈ range (span j), |∑ l ∈ range L, (fun k l => if l < L0 then 0 else if l = L0 then ∑ i ∈ range (L0 + 1), (fun k l => -(Uu j k l + ↑(k + 1) * Pc j (k + 1) l + Aout k l)) k i else (fun k l => -(Uu j k l + ↑(k + 1) * Pc j (k + 1) l + Aout k l)) k l) k l| + Adrop ≤ eps
    --> ⊢ Rep L (span j) (fun k l => if l < L0 then 0 else if l = L0 then ∑ i ∈ range (L0 + 1), (fun k l => -(Uu j k l + ↑(k + 1) * Pc j (k + 1) l + Aout k l)) k i else (fun k l => -(Uu j k l + ↑(k + 1) * Pc j (k + 1) l + Aout k l)) k l) (P.RC A)
    exact Rep.merge (((P.ruu.mono _).add (P.rpc.der.mono _)).add (a1.mono _)).neg L0_lt
  have s1 : Rep L (span j) rs (P.RS B) := by
    subst hrs hraws
    --> hrg : rg = fun v k l => if v = 0 then rc k l else if v = 1 then (fun k l => if l < L0 then 0 else if l = L0 then ∑ i ∈ range (L0 + 1), (fun k l => ∑ i ∈ range (min (k + 1) 2), cN j i * (UVz j (k - i) l + Bout (k - i) l) - ↑(k + 1) * Ps j (k + 1) l) k i else (fun k l => ∑ i ∈ range (min (k + 1) 2), cN j i * (UVz j (k - i) l + Bout (k - i) l) - ↑(k + 1) * Ps j (k + 1) l) k l) k l else om j k l
    --> f2 : ∑ k ∈ range (span j), |∑ l ∈ range L, (fun k l => if l < L0 then 0 else if l = L0 then ∑ i ∈ range (L0 + 1), (fun k l => ∑ i ∈ range (min (k + 1) 2), cN j i * (UVz j (k - i) l + Bout (k - i) l) - ↑(k + 1) * Ps j (k + 1) l) k i else (fun k l => ∑ i ∈ range (min (k + 1) 2), cN j i * (UVz j (k - i) l + Bout (k - i) l) - ↑(k + 1) * Ps j (k + 1) l) k l) k l| + (p j + q j) * Bdrop ≤ eps
    --> ⊢ Rep L (span j) (fun k l => if l < L0 then 0 else if l = L0 then ∑ i ∈ range (L0 + 1), (fun k l => ∑ i ∈ range (min (k + 1) 2), cN j i * (UVz j (k - i) l + Bout (k - i) l) - ↑(k + 1) * Ps j (k + 1) l) k i else (fun k l => ∑ i ∈ range (min (k + 1) 2), cN j i * (UVz j (k - i) l + Bout (k - i) l) - ↑(k + 1) * Ps j (k + 1) l) k l) (P.RS B)
    exact Rep.merge ((((((P.zh.conv (cUV j) 3).mono (span j - 2)).add b1).conv (cN j) 2).mono _).sub (P.rps.der.mono _)) L0_lt
  refine ⟨fun x hx => ⟨aof (asub ((c1.nm (span j)).val hx) (a2.val hx)) (by simp [RC]; ring) f1,
    aof (aadd ((s1.nm (span j)).val hx) (amul (hb x hx).2.2 (b2.val hx))) (by simp [RS]; ring) f2⟩, fun I dI => ?_⟩
  --> I : ℝ → ℝ
  --> dI : ∀ (x : ℝ), HasDerivAt I (eval x (P.Cp * P.RC (P.EL * P.U) + P.Sp * P.RS (P.NU * P.Z) + P.UU - P.OM ^ 2)) x
  obtain ⟨P', Q', p1, q1, pq⟩ := even_products (L := L) (n := span j) (a := lf) (b := rg)
    (P := fun v => if v = 0 then -P.U else if v = 1 then P.Sp else -P.OM)
    (Q := fun v => if v = 0 then P.RC A else if v = 1 then P.RS B else P.OM)
    (fun v => by simp only [hlf]; split_ifs; /-> v : ℕ;  h✝ : v = 0  ⊢ Rep L (span j) (fun k l => -base j 7 k l) (-P.U) -/ exacts [P.u.neg.mono _, P.rs.mono _, P.rom.neg.mono _])
    (fun v => by simp only [hrg]; split_ifs; /-> v : ℕ;  h✝ : v = 0  ⊢ Rep L (span j) (fun k l => rc k l) (P.RC A) -/ exacts [c1, s1, P.rom.mono _])
  --> P' Q' : ℕ → ℝ[X];  p1 : ∀ (v : ℕ), Rep L (span j) (fun k l => lf (v / 2) (2 * k + v % 2) l) (P' v)
  --> q1 : ∀ (v : ℕ), Rep L (span j) (fun k l => if 2 * k < v % 2 then 0 else rg (v / 2) (2 * k - v % 2) l) (Q' v)
  --> pq : ∀ (x : ℝ), 2 * eval (x ^ 2) (∑ v ∈ range 6, P' v * Q' v) = eval x (∑ v ∈ range 3, (if v = 0 then -P.U else if v = 1 then P.Sp else -P.OM) * if v = 0 then P.RC A else if v = 1 then P.RS B else P.OM) + eval (-x) (∑ v ∈ range 3, (if v = 0 then -P.U else if v = 1 then P.Sp else -P.OM) * if v = 0 then P.RC A else if v = 1 then P.RS B else P.OM)
  obtain ⟨R, e1, e2⟩ := multiply (nb := nb) F hj 4 6 (by omega) _ _ P' Q' Eout Edrop p1 q1 hE.1 hE.2
  --> R : ℝ[X];  e1 : Rep L (span j - 2) Eout R
  --> e2 : Nm (2 * span j) Edrop (∑ v ∈ range 6, P' v * Q' v - R)
  obtain ⟨Y0, Y1, y0, -, -, ye⟩ := (c1.add (P.ruu.mono _)).split
  --> Y0 Y1 : ℝ[X];  y0 : Rep L (span j) (fun k l => rc (2 * k) l + Uu j (2 * k) l) Y0
  --> ye : ∀ (x : ℝ), eval x (P.RC A + P.UU) = eval (x ^ 2) Y0 + x * eval (x ^ 2) Y1
  have int := integrate (((e1.mono (span j)).add y0).mono ((span j / 16 + 1) * 16)) dI
    (δ := 2 * (Edrop + 2 * Adrop + 2 * ((p j + q j) * Bdrop))) (fun x hx => by
      --> x : ℝ;  hx : |x| ≤ 1
      --> ⊢ |eval x (P.Cp * P.RC (P.EL * P.U) + P.Sp * P.RS (P.NU * P.Z) + P.UU - P.OM ^ 2) + eval (-x) (P.Cp * P.RC (P.EL * P.U) + P.Sp * P.RS (P.NU * P.Z) + P.UU - P.OM ^ 2) - 2 * eval (x ^ 2) (R + Y0)| ≤ 2 * (Edrop + 2 * Adrop + 2 * ((p j + q j) * Bdrop))
      have k := fun x hx => asub (amul (hb x hx).2.1 (amul (hb x hx).2.2 (b2.val hx))) (amul (hb x hx).1 (a2.val hx))
      --> k : ∀ (x : ℝ), |x| ≤ 1 → |eval x P.Sp * (eval x (sp (cN j) 2) * eval x (P.NU * P.Z - B)) - eval x P.Cp * eval x (P.EL * P.U - A)| ≤ 2 * ((p j + q j) * Bdrop) + 2 * Adrop
      have k2 := e2.val (x := x ^ 2) (by rw [abs_pow]; /-> ⊢ |x| ^ 2 ≤ 1 -/ exact pow_le_one₀ (abs_nonneg _) hx)
      --> k2 : |eval (x ^ 2) (∑ v ∈ range 6, P' v * Q' v - R)| ≤ Edrop
      refine aof (aadd (aadd (k x hx) (k (-x) (by rwa [abs_neg]))) (aadd k2 k2)) ?_ (by linarith only [])
      --> ⊢ … = eval x P.Sp * (eval x (sp (cN j) 2) * eval x (P.NU * P.Z - B)) - eval x P.Cp * eval x (P.EL * P.U - A) + (eval (-x) P.Sp * (eval (-x) (sp (cN j) 2) * eval (-x) (P.NU * P.Z - B)) - eval (-x) P.Cp * eval (-x) (P.EL * P.U - A)) + (eval (x ^ 2) (∑ v ∈ range 6, P' v * Q' v - R) + eval (x ^ 2) (∑ v ∈ range 6, P' v * Q' v - R))
      have u1 := pq x
      --> u1 : 2 * eval (x ^ 2) (∑ v ∈ range 6, P' v * Q' v) = eval x (∑ v ∈ range 3, (if v = 0 then -P.U else if v = 1 then P.Sp else -P.OM) * if v = 0 then P.RC A else if v = 1 then P.RS B else P.OM) + eval (-x) (∑ v ∈ range 3, (if v = 0 then -P.U else if v = 1 then P.Sp else -P.OM) * if v = 0 then P.RC A else if v = 1 then P.RS B else P.OM)
      have u2 := ye x
      --> u2 : eval x (P.RC A + P.UU) = eval (x ^ 2) Y0 + x * eval (x ^ 2) Y1
      have u3 := ye (-x)
      --> u3 : eval (-x) (P.RC A + P.UU) = eval ((-x) ^ 2) Y0 + -x * eval ((-x) ^ 2) Y1
      generalize ∑ v ∈ range 6, P' v * Q' v = T at u1 ⊢
      --> T : ℝ[X];  u1 : 2 * eval (x ^ 2) T = …  ⊢ … = … + (eval (x ^ 2) (T - R) + eval (x ^ 2) (T - R))
      simp [sum_range_succ, RC, RS, Cp] at u1 u2 u3 ⊢
      --> u2 : -eval x A + (-eval x (derivative P.PC) + -eval x P.UU) + eval x P.UU = eval (x ^ 2) Y0 + x * eval (x ^ 2) Y1
      --> u3 : -eval (-x) A + (-eval (-x) (derivative P.PC) + -eval (-x) P.UU) + eval (-x) P.UU = eval (x ^ 2) Y0 + -(x * eval (x ^ 2) Y1)
      --> ⊢ (long)
      linear_combination u2 + u3 - u1)
  --> int : |I 1 - I (-1) - ∑ k ∈ range ((span j / 16 + 1) * 16), 2 / (2 * ↑k + 1) * ∑ l ∈ range L, (Eout k l + (rc (2 * k) l + Uu j (2 * k) l))| ≤ 2 * (Edrop + 2 * Adrop + 2 * ((p j + q j) * Bdrop))
  rw [grouped _ _ numer quot hn] at int
  --> int : |I 1 - I (-1) - (∑ l ∈ range L, ∑ g ∈ range (span j / 16 + 1), quot g l + ∑ g ∈ range (span j / 16 + 1), (∑ l ∈ range L, (numer g l - common g * quot g l)) / common g)| ≤ …
  refine aof (aadd le_rfl int) ?_ f3
  rw [sum_add_distrib (f := fun l => ∑ g ∈ range (span j / 16 + 1), quot g l - dl j * number j l),
    sum_sub_distrib (g := fun l => dl j * number j l), ← mul_sum]
  ring

set_option maxHeartbeats 1000000 in
lemma action_spec (F : Facts) (hj : j < J) : action j = 1 → P.ActionSpec := by
  delta action
  extract_lets -merge _ _ _ Aa _ _ _ _ _ Ab _ _ _ _ _ _ _ _ _ _ Aout Adrop
    _ _ _ Ba _ _ _ _ _ Bb _ _ _ _ _ _ _ _ _ _ Bout Bdrop rawc raws rc rs lf rg
    _ _ _ Ea _ _ _ _ _ Eb _ _ _ _ _ _ _ _ _ _ Eout Edrop numer quot
  --> Aa Aan✝ Aa0✝ : ℕ → ℕ → ℕ → ℝ;  Aa1✝ : ℕ → ℕ → ℕ → ℕ → ℝ;  Aa2✝ : ℕ → ℕ → ℕ → ℕ → ℕ → ℝ
  --> Aa3✝ : ℕ → ℕ → ℕ → ℕ → ℕ → ℕ → ℝ;  Ab Abn✝ Ab0✝ : ℕ → ℕ → ℕ → ℝ;  Ab1✝ : ℕ → ℕ → ℕ → ℕ → ℝ
  --> Ab2✝ : ℕ → ℕ → ℕ → ℕ → ℕ → ℝ;  Ab3✝ : ℕ → ℕ → ℕ → ℕ → ℕ → ℕ → ℝ;  Ac3✝ : ℕ → ℕ → ℕ → ℕ → ℕ → ℝ
  --> Ac2✝ : ℕ → ℕ → ℕ → ℕ → ℝ;  Ac1✝ : ℕ → ℕ → ℕ → ℝ;  Ac0✝ Ac✝ Aout : ℕ → ℕ → ℝ;  Adrop : ℝ
  --> Ba Ban✝ Ba0✝ : ℕ → ℕ → ℕ → ℝ;  Ba1✝ : ℕ → ℕ → ℕ → ℕ → ℝ;  Ba2✝ : ℕ → ℕ → ℕ → ℕ → ℕ → ℝ
  --> Ba3✝ : ℕ → ℕ → ℕ → ℕ → ℕ → ℕ → ℝ;  Bb Bbn✝ Bb0✝ : ℕ → ℕ → ℕ → ℝ;  Bb1✝ : ℕ → ℕ → ℕ → ℕ → ℝ
  --> Bb2✝ : ℕ → ℕ → ℕ → ℕ → ℕ → ℝ;  Bb3✝ : ℕ → ℕ → ℕ → ℕ → ℕ → ℕ → ℝ;  Bc3✝ : ℕ → ℕ → ℕ → ℕ → ℕ → ℝ
  --> Bc2✝ : ℕ → ℕ → ℕ → ℕ → ℝ;  Bc1✝ : ℕ → ℕ → ℕ → ℝ;  Bc0✝ Bc✝ Bout : ℕ → ℕ → ℝ;  Bdrop : ℝ
  --> rawc raws rc rs : ℕ → ℕ → ℝ;  lf rg Ea Ean✝ Ea0✝ : ℕ → ℕ → ℕ → ℝ;  Ea1✝ : ℕ → ℕ → ℕ → ℕ → ℝ
  --> Ea2✝ : ℕ → ℕ → ℕ → ℕ → ℕ → ℝ;  Ea3✝ : ℕ → ℕ → ℕ → ℕ → ℕ → ℕ → ℝ;  Eb Ebn✝ Eb0✝ : ℕ → ℕ → ℕ → ℝ
  --> Eb1✝ : ℕ → ℕ → ℕ → ℕ → ℝ;  Eb2✝ : ℕ → ℕ → ℕ → ℕ → ℕ → ℝ;  Eb3✝ : ℕ → ℕ → ℕ → ℕ → ℕ → ℕ → ℝ
  --> Ec3✝ : ℕ → ℕ → ℕ → ℕ → ℕ → ℝ;  Ec2✝ : ℕ → ℕ → ℕ → ℕ → ℝ;  Ec1✝ : ℕ → ℕ → ℕ → ℝ
  --> Ec0✝ Ec✝ Eout : ℕ → ℕ → ℝ;  Edrop : ℝ;  numer quot : ℕ → ℕ → ℝ  ⊢ (long)
  refine P.action_abs F hj Aout Bout Eout rawc raws rc rs numer quot lf rg Adrop Bdrop Edrop ?_ ?_ ?_ ?_ ?_ ?_ ?_ ?_ ?_ ?_
  --> ⊢ Product j 2 1 (fun x => base j 4) (fun x => base j 7) Aout Adrop
  · exact (⟨rfl, rfl⟩ : Product j 2 1 Aa Ab Aout Adrop)
  --> ⊢ Product j 3 1 (fun x => nu j) (fun x => base j 8) Bout Bdrop
  · exact (⟨rfl, rfl⟩ : Product j 3 1 Ba Bb Bout Bdrop)
  --> ⊢ Product j 4 6 (fun v k l => lf (v / 2) (2 * k + v % 2) l) (fun v k l => if 2 * k < v % 2 then 0 else rg (v / 2) (2 * k - v % 2) l) Eout Edrop
  · have ha : Ea = fun v k l => lf (v / 2) (2 * k + v % 2) l := rfl
    have hb : Eb = fun v k l => if 2 * k < v % 2 then 0 else rg (v / 2) (2 * k - v % 2) l := rfl
    rw [← ha, ← hb]
    --> ⊢ Product j 4 6 Ea Eb Eout Edrop
    clear_value Ea Eb
    exact ⟨rfl, rfl⟩
  --> ⊢ rawc = fun k l => -(Uu j k l + ↑(k + 1) * Pc j (k + 1) l + Aout k l)
  all_goals intros; rfl

def src (i : ℕ) : ℝ[X] :=
  if i = 0 then P.Cp else if i = 1 then P.Sp else if i = 2 then derivative P.Cp else if i = 3 then derivative P.Sp
  else if i = 4 then P.Z else if i = 5 then P.EL else if i = 6 then P.NU else if i = 7 then sp (cert j 0) 9
  else if i = 8 then sp (cert j 1) 9 else if i = 9 then derivative (sp (cert j 0) 9) else derivative (sp (cert j 1) 9)

lemma rsrc {i : ℕ} (hi : i < 11) : Rep L (terms j + 16) (source j i) (P.src i) := by
  have t := fun i => (Rep.short L_pos (cert j i) 9).mono (terms j + 16)
  --> t : ∀ (i : ℕ), Rep L (terms j + 16) (fun k l => if k < 9 ∧ l = 0 then cert j i k else 0) (sp (cert j i) 9)
  unfold source src
  interval_cases i <;> simp only [Nat.reduceEqDiff, if_true, if_false]
  --> hi : 0 < 11  ⊢ Rep L (terms j + 16) (fun k l => cs j k l) P.Cp
  exacts [P.rc.mono _, P.rs.mono _, P.rc.der.mono _, P.rs.der.mono _, P.z.mono _, P.el.mono _, P.rnu.mono _, t 0, t 1,
    (t 0).der, (t 1).der]

lemma edges (s : ℕ) {x : ℝ} (e : 2 * (s : ℝ) - 1 = x) (hx : x ^ 2 = 1) :
    ∑ l ∈ range L, edge j s 0 l = P.Cp.eval x ∧ ∑ l ∈ range L, edge j s 1 l = P.Sp.eval x ∧
    ∑ l ∈ range L, edge j s 2 l = P.PC.eval x ∧ ∑ l ∈ range L, edge j s 3 l = P.PS.eval x := by
  simp only [edge, e, Nat.reduceEqDiff, if_true, if_false]
  --> ⊢ ∑ l ∈ range L, ∑ x_1 ∈ range (terms j + 16), cs j x_1 l * x ^ (x_1 % 2) = eval x P.Cp ∧ ∑ l ∈ range L, ∑ x_1 ∈ range (terms j + 16), sn j x_1 l * x ^ (x_1 % 2) = eval x P.Sp ∧ ∑ l ∈ range L, ∑ x_1 ∈ range (terms j + 16), Pc j x_1 l * x ^ (x_1 % 2) = eval x P.PC ∧ ∑ l ∈ range L, ∑ x_1 ∈ range (terms j + 16), Ps j x_1 l * x ^ (x_1 % 2) = eval x P.PS
  exact ⟨(P.rc.mono _).edge hx, (P.rs.mono _).edge hx, (P.rpc.mono _).edge hx, (P.rps.mono _).edge hx⟩

end Polys

def nd (j : ℕ) : Node := ⟨nodeval j 0, nodeval j 1, nodeval j 2, nodeval j 3, nodecert j 0, nodecert j 1⟩

set_option maxHeartbeats 1000000 in
theorem piece (F : Facts) {j : ℕ} (hj : j < J) (small : 8 ^ j * eps ≤ 0.01) : 0 < dl j ∧
    LowerStep (radius j) (radius (j + 1)) (nd j) (nd (j + 1)) (∑ l ∈ range L, number j l - 200 * Kl ^ 3 * eps ^ 2 / dl j) ∧
    UpperStep (radius j) (radius (j + 1)) (nd j) (nd (j + 1)) (8 ^ j * eps)
      (∑ l ∈ range L, number j l + 5000 * Kg * Kb ^ 4 * (8 ^ j * eps) ^ 2 / dl j) := by
  obtain ⟨P⟩ := polys F hj
  --> P : Polys j
  obtain ⟨-, fr, fc, ⟨r0, -, fg⟩, fe, fj, -, -, -, -, -, -, -, fs, fa, -⟩ := id F
  --> fr : ∀ j < J, ∀ i < 11, spread j i ≤ rad j i
  --> fc : ∀ j < J, ∀ i < cells, cell j (↑(2 * i + 1) / ↑cells - 1) = 1;  r0 : radius 0 = 0
  --> fg : ∀ j < J, 0 ≤ radius j ∧ radius j < radius (j + 1) ∧ 0 ≤ bend j ∧ bend j < 1 ∧ 1 ≤ Kb * q j ∧ (j = 0 ∨ 1 ≤ Kb * radius j) ∧ (p j + q j) ^ 2 + 8 ≤ Kg ∧ dl j ^ 2 ≤ Kg ∧ (mass * dl j) ^ 2 * (p j + q j) ^ 2 / (1 - bend j) ^ 4 + 2 * dl j ^ 2 / (1 - bend j) ^ 2 + ∑ k ∈ range 16, |low j 5 k| + rad j 5 + ∑ k ∈ range 16, |low j 6 k| + rad j 6 ≤ Kg
  --> fe : ∀ j < J, ∀ side < 2, ∀ i < 4, |∑ l ∈ range L, (edge j side i l - (if i < 2 then 1 else dl j) * node (j + side) i l)| ≤ eps
  --> fj : ∀ j < J, ∀ i < 2, |dl j * nodecert j i| ≤ Kl ∧ |dl j * nodecert (j + 1) i| ≤ Kl ∧ trialat j i (-1) + 1 / Kl ≤ dl j * nodecert j i ∧ dl j * nodecert (j + 1) i + 1 / Kl ≤ trialat j i 1
  --> fs : ∀ i < 2 * J, gain (i / 2) (i % 2) * square (i / 2) (i % 2) ≤ eps
  --> fa : ∀ a < J / 7 + 1, ∀ b < 7, J ≤ 7 * a + b ∨ action (7 * a + b) = 1
  obtain ⟨g1, g2, g3, g4, g5, g6, g7, g8, g9⟩ := fg j hj
  --> g1 : 0 ≤ radius j;  g2 : radius j < radius (j + 1);  g3 : 0 ≤ bend j;  g4 : bend j < 1
  --> g5 : 1 ≤ Kb * q j;  g6 : j = 0 ∨ 1 ≤ Kb * radius j;  g7 : (p j + q j) ^ 2 + 8 ≤ Kg
  --> g8 : dl j ^ 2 ≤ Kg
  --> g9 : (mass * dl j) ^ 2 * (p j + q j) ^ 2 / (1 - bend j) ^ 4 + 2 * dl j ^ 2 / (1 - bend j) ^ 2 + ∑ k ∈ range 16, |low j 5 k| + rad j 5 + ∑ k ∈ range 16, |low j 6 k| + rad j 6 ≤ Kg
  clear fg
  have K1 := Kb_ge
  --> K1 : 1 ≤ Kb
  have q0 : 0 < q j := pos_of_mul_pos_right (one_pos.trans_le g5) (by linarith)
  let G : Geo := ⟨radius j, radius (j + 1), bend j, p j, q j, dl j, g1, g2, g3, g4, q0, by unfold p q; ring, by unfold p q; ring, rfl⟩
  have d0 : 0 < dl j := G.dpos
  have hN : ∀ x, |x| ≤ 1 → |p j + q j * x| ≤ p j + q j := fun x hx =>
    (abs_of_nonneg (G.Nnn (abs_le.1 hx).1)).le.trans (G.Nle (abs_le.1 hx).2)
  have enu : ∀ x, P.NU.eval x = P.EL.eval x + 2 * dl j ^ 2 * P.W.eval x := fun x => by simp [Polys.NU, dl2]
  -- What the cells say.
  have cl : ∀ x, |x| ≤ 1 → (|P.Cp.eval x| ≤ 2 ∧ |P.Sp.eval x| ≤ 2 ∧ |(derivative P.Cp).eval x| ≤ Kb / 4 ∧
      |(derivative P.Sp).eval x| ≤ Kb / 4 ∧ |P.Z.eval x| ≤ Kb / 4) ∧ -0.5 ≤ P.Sp.eval x ∧
      G.U x + G.V x + |P.EL.eval x| + |P.NU.eval x| ≤ Kg ∧
      Ric Kl (dl j) (G.A x) (G.U x + P.EL.eval x) (G.U x + G.V x + P.NU.eval x) (P.Cp.eval x) (P.Sp.eval x)
        ((derivative P.Cp).eval x) ((derivative P.Sp).eval x) (P.Z.eval x) ((sp (cert j 0) 9).eval x) ((sp (cert j 1) 9).eval x)
        ((derivative (sp (cert j 0) 9)).eval x) (q j * (sp (cert j 1) 9).eval x + G.N x * (derivative (sp (cert j 1) 9)).eval x) := by
    intro x hx
    --> x : ℝ;  hx : |x| ≤ 1
    obtain ⟨i, hi, hy, hxy⟩ := cover (n := cells) (by decide) hx
    --> i : ℕ;  hi : i < cells;  hy : |↑(2 * i + 1) / ↑cells - 1| ≤ 1
    --> hxy : |x - (↑(2 * i + 1) / ↑cells - 1)| ≤ 1 / ↑cells
    have h := fc j hj i hi
    --> h : cell j (↑(2 * i + 1) / ↑cells - 1) = 1
    generalize ((2 * i + 1 : ℕ) : ℝ) / cells - 1 = y at h hy hxy
    --> y : ℝ;  h : cell j y = 1;  hy : |y| ≤ 1;  hxy : |x - y| ≤ 1 / ↑cells
    unfold cell at h
    obtain ⟨h1, h2, h3⟩ := of_not_not fun c => zero_ne_one ((if_neg c).symm.trans h)
    --> h1 : 0 < riccati (dl j) (max 0 (min Kl (∑ k ∈ range 9, cert j 2 k * y ^ k))) (q j) (p j + q j * y) (q j * (1 / ↑cells)) (1 - bend j * y) (bend j * (1 / ↑cells)) (mid j 0 y) (rad j 0) (mid j 1 y) (rad j 1) (mid j 2 y) (rad j 2) (mid j 3 y) (rad j 3) (mid j 4 y) (rad j 4) (mid j 5 y) (rad j 5) (mid j 6 y) (rad j 6) (mid j 7 y) (rad j 7) (mid j 8 y) (rad j 8) (mid j 9 y) (rad j 9) (mid j 10 y) (rad j 10)
    --> h2 : ∀ i < 5, |mid j i y| + rad j i ≤ if 1 < i then Kb / 4 else 2;  h3 : -0.5 ≤ mid j 1 y - rad j 1
    have n : ∀ i, i < 11 → Near ((P.src i).eval x) (mid j i y) (rad j i) := fun i hi =>
      ⟨((P.rsrc hi).near (m := 16) (by omega) (low j i) hx hy hxy).trans (fr j hj i hi)⟩
    have b := fun i (hi : i < 5) => (n i (by omega)).size.trans (h2 i hi)
    --> b : ∀ i < 5, |eval x (P.src i)| ≤ if 1 < i then Kb / 4 else 2
    obtain ⟨x1, x2⟩ := abs_le.1 hx
    --> x1 : -1 ≤ x;  x2 : x ≤ 1
    refine ⟨⟨b 0 (by omega), b 1 (by omega), b 2 (by omega), b 3 (by omega), b 4 (by omega)⟩, h3.trans (n 1 (by omega)).lo, ?_, ?_⟩
    --> ⊢ G.U x + G.V x + |eval x P.EL| + |eval x P.NU| ≤ Kg
    · have k1 : |P.EL.eval x| ≤ _ := (n 5 (by omega)).size.trans (add_le_add (sum_pow_le _ _ hy) le_rfl)
      --> k1 : |eval x P.EL| ≤ ∑ i ∈ range 16, |low j 5 i| + rad j 5
      have k2 : |P.NU.eval x| ≤ _ := (n 6 (by omega)).size.trans (add_le_add (sum_pow_le _ _ hy) le_rfl)
      --> k2 : |eval x P.NU| ≤ ∑ i ∈ range 16, |low j 6 i| + rad j 6
      have k3 : 1 - bend j ≤ G.D x := sub_le_sub_left (mul_le_of_le_one_right g3 x2) 1
      have k4 := sub_pos.2 g4
      --> k4 : 0 < 1 - bend j
      have k5 := G.Nnn x1
      --> k5 : 0 ≤ G.N x
      have k6 : G.N x ≤ p j + q j := G.Nle x2
      have k7 : G.U x + G.V x ≤ (mass * dl j) ^ 2 * (p j + q j) ^ 2 / (1 - bend j) ^ 4 + 2 * dl j ^ 2 / (1 - bend j) ^ 2 := by
        rw [mass_eq, Geo.U, Geo.V, show G.d = dl j from rfl]; /-> ⊢ (pionMass * dl j) ^ 2 * G.N x ^ 2 / G.D x ^ 4 + 2 * dl j ^ 2 / G.D x ^ 2 ≤ (pionMass * dl j) ^ 2 * (p j + q j) ^ 2 / (1 - bend j) ^ 4 + 2 * dl j ^ 2 / (1 - bend j) ^ 2 -/ gcongr
      linarith only [k1, k2, k7, g9]
    --> ⊢ Ric Kl (dl j) (G.A x) (G.U x + eval x P.EL) (G.U x + G.V x + eval x P.NU) (eval x P.Cp) (eval x P.Sp) (eval x (derivative P.Cp)) (eval x (derivative P.Sp)) (eval x P.Z) (eval x (sp (cert j 0) 9)) (eval x (sp (cert j 1) 9)) (eval x (derivative (sp (cert j 0) 9))) (q j * eval x (sp (cert j 1) 9) + G.N x * eval x (derivative (sp (cert j 1) 9)))
    · exact riccati_spec (N := p j + q j * x) (D := 1 - bend j * x) h1
        ⟨aof (amul (abs_of_pos q0).le hxy) (by ring) le_rfl⟩
        ⟨aof (amul ((abs_neg _).trans (abs_of_nonneg g3)).le hxy) (by ring) le_rfl⟩
        (n 0 (by omega)) (n 1 (by omega)) (n 2 (by omega)) (n 3 (by omega)) (n 4 (by omega)) (n 5 (by omega)) (n 6 (by omega))
        (n 7 (by omega)) (n 8 (by omega)) (n 9 (by omega)) (n 10 (by omega)) (le_max_left _ _)
        (max_le (zero_le_one.trans Kl_ge) (min_le_left _ _)) (G.Nnn x1) (G.Dpos x2)
  -- The residuals.
  have sg := span_ge j
  --> sg : terms j + 16 ≤ span j
  have sq0 := square_spec (x := 0) F hj (by omega) P.u (T := C 2 * P.U - sp (cN2 j) 3 * P.W)
    (((P.u.smul 2).mono _).sub ((P.w.conv _ _).mono _))
  --> sq0 : Nm (2 * span j) (square j 0) (P.U * P.U - (C 2 * P.U - sp (cN2 j) 3 * P.W))
  have sq1 := square_spec (x := 1) F hj (by omega) P.z (T := P.W) (P.w.mono _)
  --> sq1 : Nm (2 * span j) (square j 1) (P.Z * P.Z - P.W)
  have f0 := fs (2 * j) (by omega)
  --> f0 : gain (2 * j / 2) (2 * j % 2) * square (2 * j / 2) (2 * j % 2) ≤ eps
  have f1 := fs (2 * j + 1) (by omega)
  --> f1 : gain ((2 * j + 1) / 2) ((2 * j + 1) % 2) * square ((2 * j + 1) / 2) ((2 * j + 1) % 2) ≤ eps
  rw [show 2 * j / 2 = j by omega, show 2 * j % 2 = 0 by omega, gain, if_pos rfl] at f0
  --> f0 : 4 * Kb * ↑(2 * span j + 3) * 1 * square j 0 ≤ eps
  rw [show (2 * j + 1) / 2 = j by omega, show (2 * j + 1) % 2 = 1 by omega, gain, if_neg one_ne_zero] at f1
  --> f1 : 4 * Kb * ↑(2 * span j + 3) * (1 + p j + q j + dl j) ^ 2 * square j 1 ≤ eps
  have act := fa (j / 7) (by omega) (j % 7) (by omega)
  --> act : J ≤ 7 * (j / 7) + j % 7 ∨ action (7 * (j / 7) + j % 7) = 1
  rw [Nat.div_add_mod] at act
  --> act : J ≤ j ∨ action j = 1
  obtain ⟨res, en⟩ := P.action_spec F hj (act.resolve_left (by omega)) fun x hx => ⟨(cl x hx).1.1, (cl x hx).1.2.1, eN j x ▸ hN x hx⟩
  --> res : ∀ (x : ℝ), |x| ≤ 1 → |eval x (P.RC (P.EL * P.U))| ≤ eps ∧ |eval x (P.RS (P.NU * P.Z))| ≤ eps
  --> en : ∀ (I : ℝ → ℝ), (∀ (x : ℝ), HasDerivAt I (eval x (P.Cp * P.RC (P.EL * P.U) + P.Sp * P.RS (P.NU * P.Z) + P.UU - P.OM ^ 2)) x) → |I 1 - I (-1) - dl j * ∑ l ∈ range L, number j l + ∑ l ∈ range L, (boundary j 1 0 l + boundary j 1 1 l - boundary j 0 0 l - boundary j 0 1 l)| ≤ eps ^ 2
  obtain ⟨I, dI⟩ : ∃ I : ℝ → ℝ, ∀ x, HasDerivAt I ((P.Cp * P.RC (P.EL * P.U) + P.Sp * P.RS (P.NU * P.Z) + P.UU - P.OM ^ 2).eval x) x :=
    ⟨_, fun x => ((Polynomial.continuous _).integral_hasStrictDerivAt 0 x).hasDerivAt⟩
  have epc : ∀ x, G.A x * (derivative P.Cp).eval x = P.PC.eval x := fun x => by rw [Polys.PC, eval_mul, eA]; /-> x : ℝ  ⊢ G.A x * eval x (derivative P.Cp) = ((p j + q j * x) ^ 2 + 2 * (1 - bend j * x) ^ 2) * eval x (derivative P.Cp) -/ rfl
  have eps' : ∀ x, G.N x ^ 2 * (derivative P.Sp).eval x = P.PS.eval x := fun x => by rw [Polys.PS, eval_mul, eN2]; /-> x : ℝ  ⊢ G.N x ^ 2 * eval x (derivative P.Sp) = (p j + q j * x) ^ 2 * eval x (derivative P.Sp) -/ rfl
  have es : ∀ x, P.Sp.eval x = (p j + q j * x) * P.Z.eval x := fun x => by rw [Polys.Sp, eval_mul, eN]
  have ec : ∀ x, P.Cp.eval x = 1 - P.U.eval x := fun x => by simp [Polys.Cp]
  have euu : ∀ x ≤ 1, P.UU.eval x = G.U x * P.U.eval x - P.EL.eval x := fun x hx => by
    --> x : ℝ;  hx : x ≤ 1  ⊢ eval x P.UU = G.U x * eval x P.U - eval x P.EL
    have : 1 - bend j * x ≠ 0 := (G.Dpos hx).ne'
    simp only [Polys.UU, P.eu, eval_sub, eval_mul, eU, eD4, Geo.U, Geo.N, Geo.D, G]
    --> ⊢ (pionMass * dl j) ^ 2 * (p j + q j * x) ^ 2 * eval x P.UH - eval x P.EL = (pionMass * dl j) ^ 2 * (p j + q j * x) ^ 2 / (1 - bend j * x) ^ 4 * ((1 - bend j * x) ^ 4 * eval x P.UH) - eval x P.EL
    generalize 1 - bend j * x = D at this ⊢
    --> D : ℝ;  this : D ≠ 0  ⊢ … = … / D ^ 4 * (D ^ 4 * eval x P.UH) - eval x P.EL
    field_simp
  have euv : ∀ x ≤ 1, (sp (cUV j) 3).eval x * P.ZH.eval x = (G.U x + G.V x) * P.Z.eval x := fun x hx => by
    --> x : ℝ;  hx : x ≤ 1  ⊢ eval x (sp (cUV j) 3) * eval x P.ZH = (G.U x + G.V x) * eval x P.Z
    have : 1 - bend j * x ≠ 0 := (G.Dpos hx).ne'
    simp only [P.ez, eval_mul, eUV, eD4, Geo.U, Geo.V, Geo.N, Geo.D, G]
    --> ⊢ ((pionMass * dl j) ^ 2 * (p j + q j * x) ^ 2 + 2 * dl j ^ 2 * (1 - bend j * x) ^ 2) * eval x P.ZH = ((pionMass * dl j) ^ 2 * (p j + q j * x) ^ 2 / (1 - bend j * x) ^ 4 + 2 * dl j ^ 2 / (1 - bend j * x) ^ 2) * ((1 - bend j * x) ^ 4 * eval x P.ZH)
    generalize 1 - bend j * x = D at this ⊢
    --> D : ℝ;  this : D ≠ 0
    --> ⊢ (… + 2 * dl j ^ 2 * D ^ 2) * eval x P.ZH = (… / D ^ 4 + 2 * dl j ^ 2 / D ^ 2) * (D ^ 4 * eval x P.ZH)
    field_simp
  have sm : ∀ Q : ℝ[X], ContDiff ℝ (⊤ : ℕ∞) fun x => Q.eval x := fun Q => by simpa using Q.contDiff_aeval (𝕜 := ℝ) _
  obtain ⟨l0, l1, l2, l3⟩ := P.edges 0 (x := -1) (by norm_num) (by norm_num)
  --> l0 : ∑ l ∈ range L, edge j 0 0 l = eval (-1) P.Cp;  l1 : ∑ l ∈ range L, edge j 0 1 l = eval (-1) P.Sp
  --> l2 : ∑ l ∈ range L, edge j 0 2 l = eval (-1) P.PC;  l3 : ∑ l ∈ range L, edge j 0 3 l = eval (-1) P.PS
  obtain ⟨u0, u1, u2, u3⟩ := P.edges 1 (x := 1) (by norm_num) (by norm_num)
  --> u0 : ∑ l ∈ range L, edge j 1 0 l = eval 1 P.Cp;  u1 : ∑ l ∈ range L, edge j 1 1 l = eval 1 P.Sp
  --> u2 : ∑ l ∈ range L, edge j 1 2 l = eval 1 P.PC;  u3 : ∑ l ∈ range L, edge j 1 3 l = eval 1 P.PS
  have fe' : ∀ s < 2, ∀ i < 4, |∑ l ∈ range L, edge j s i l - if i < 2 then nodeval (j + s) i else dl j * nodeval (j + s) i| ≤ eps :=
    fun s hs i hi => by
      --> s : ℕ;  hs : s < 2;  i : ℕ;  hi : i < 4
      --> ⊢ |∑ l ∈ range L, edge j s i l - if i < 2 then nodeval (j + s) i else dl j * nodeval (j + s) i| ≤ eps
      have := fe j hj s hs i hi
      --> this : |∑ l ∈ range L, (edge j s i l - (if i < 2 then 1 else dl j) * node (j + s) i l)| ≤ eps
      rwa [sum_sub_distrib, ← mul_sum, ite_mul, one_mul] at this
  let S : Sol G eps (∑ l ∈ range L, number j l) (nd j) (nd (j + 1)) :=
    { c := fun x => P.Cp.eval x, s := fun x => P.Sp.eval x, c1 := fun x => (derivative P.Cp).eval x
      s1 := fun x => (derivative P.Sp).eval x, z := fun x => P.Z.eval x, el := fun x => P.EL.eval x, w := fun x => P.W.eval x
      rc := fun x => (P.RC (P.EL * P.U)).eval x, rs := fun x => (P.RS (P.NU * P.Z)).eval x, Ip := I
      hc := P.Cp.hasDerivAt, hs := P.Sp.hasDerivAt, hv := ((sm _).mul (sm _)).sub ((sm _).mul (sm _)), hz := es
      hPc := fun x hx => by
        --> x : ℝ;  hx : x ≤ 1
        --> ⊢ HasDerivAt (fun x => G.A x * eval x (derivative P.Cp)) ((G.U x + eval x P.EL) * eval x P.Cp - G.U x - eval x (P.RC (P.EL * P.U))) x
        simp only [epc]
        --> ⊢ HasDerivAt (fun x => eval x P.PC) ((G.U x + eval x P.EL) * eval x P.Cp - G.U x - eval x (P.RC (P.EL * P.U))) x
        refine (P.PC.hasDerivAt x).congr_deriv ?_
        --> ⊢ eval x (derivative P.PC) = (G.U x + eval x P.EL) * eval x P.Cp - G.U x - eval x (P.RC (P.EL * P.U))
        simp only [Polys.RC, eval_neg, eval_add, eval_mul, euu x hx, ec]; /-> ⊢ eval x (derivative P.PC) = (G.U x + eval x P.EL) * (1 - eval x P.U) - G.U x - -(G.U x * eval x P.U - eval x P.EL + eval x (derivative P.PC) + eval x P.EL * eval x P.U) -/ ring
      hPs := fun x hx => by
        --> x : ℝ;  hx : x ≤ 1
        --> ⊢ HasDerivAt (fun x => G.N x ^ 2 * eval x (derivative P.Sp)) ((G.U x + G.V x + (eval x P.EL + 2 * G.d ^ 2 * eval x P.W)) * eval x P.Sp - eval x (P.RS (P.NU * P.Z))) x
        simp only [eps']
        --> ⊢ HasDerivAt (fun x => eval x P.PS) … x
        refine (P.PS.hasDerivAt x).congr_deriv ?_
        --> ⊢ eval x (derivative P.PS) = … - eval x (P.RS (P.NU * P.Z))
        simp only [Polys.RS, eval_sub, eval_add, eval_mul, euv x hx, es, enu, eN, show G.d = dl j from rfl]; /-> ⊢ eval x (derivative P.PS) = (G.U x + G.V x + (eval x P.EL + 2 * dl j ^ 2 * eval x P.W)) * ((p j + q j * x) * eval x P.Z) - ((p j + q j * x) * ((G.U x + G.V x) * eval x P.Z + (eval x P.EL + 2 * dl j ^ 2 * eval x P.W) * eval x P.Z) - eval x (derivative P.PS)) -/ ring
      hI := fun x hx => (dI x).congr_deriv (by
        --> x : ℝ;  hx : x ≤ 1
        --> ⊢ eval x (P.Cp * P.RC (P.EL * P.U) + P.Sp * P.RS (P.NU * P.Z) + P.UU - P.OM ^ 2) = eval x P.Cp * eval x (P.RC (P.EL * P.U)) + eval x P.Sp * eval x (P.RS (P.NU * P.Z)) + G.U x * (1 - eval x P.Cp) - eval x P.EL - (G.d * G.N x * eval x P.W) ^ 2
        simp only [Polys.OM, eval_sub, eval_add, eval_mul, eval_pow, eval_C, euu x hx, ec, eN, show G.d = dl j from rfl,
          show G.N x = p j + q j * x from rfl]; /-> ⊢ (1 - eval x P.U) * eval x (P.RC (P.EL * P.U)) + … + (G.U x * eval x P.U - eval x P.EL) - (dl j * ((p j + q j * x) * eval x P.W)) ^ 2 = (1 - eval x P.U) * eval x (P.RC (P.EL * P.U)) + eval x P.Sp * eval x (P.RS (P.NU * P.Z)) + G.U x * (1 - (1 - eval x P.U)) - eval x P.EL - (dl j * (p j + q j * x) * eval x P.W) ^ 2 -/ ring)
      small := fun x hx => by
        --> x : ℝ;  hx : x ∈ Set.Icc (-1) 1
        --> ⊢ |eval x (P.RC (P.EL * P.U))| ≤ eps ∧ |eval x (P.RS (P.NU * P.Z))| ≤ eps ∧ |(eval x P.Cp * eval x (derivative P.Sp) - eval x P.Sp * eval x (derivative P.Cp)) * eval x P.Sp + eval x (derivative P.Cp)| ≤ eps ∧ |eval x (derivative P.Sp) - (eval x P.Cp * eval x (derivative P.Sp) - eval x P.Sp * eval x (derivative P.Cp)) * eval x P.Cp| ≤ eps ∧ |G.d * G.N x * (eval x P.Z ^ 2 - eval x P.W)| ≤ eps
        replace hx : |x| ≤ 1 := abs_le.2 hx
        obtain ⟨b1, b2, b3, b4, -⟩ := (cl x hx).1
        --> b1 : |eval x P.Cp| ≤ 2;  b2 : |eval x P.Sp| ≤ 2;  b3 : |eval x (derivative P.Cp)| ≤ Kb / 4
        --> b4 : |eval x (derivative P.Sp)| ≤ Kb / 4
        have pq : q j ≤ p j := G.pq
        generalize hM : 1 + p j + q j + dl j = M at f1
        --> M : ℝ;  hM : 1 + p j + q j + dl j = M;  f1 : 4 * Kb * ↑(2 * span j + 3) * M ^ 2 * square j 1 ≤ eps
        have n1 : |p j + q j * x| ≤ M := (hN x hx).trans (by linarith)
        have n2 : |q j| ≤ M := by rw [abs_of_pos q0]; /-> ⊢ q j ≤ M -/ linarith
        have n3 : |dl j| ≤ M := by rw [abs_of_pos d0]; /-> ⊢ dl j ≤ M -/ linarith
        have v0 := sq0.val hx
        --> v0 : |eval x (P.U * P.U - (C 2 * P.U - sp (cN2 j) 3 * P.W))| ≤ square j 0
        have v1 := sq1.val hx
        --> v1 : |eval x (P.Z * P.Z - P.W)| ≤ square j 1
        have w0 := sq0.der.val hx
        --> w0 : |eval x (derivative (P.U * P.U - (C 2 * P.U - sp (cN2 j) 3 * P.W)))| ≤ ↑(2 * span j) * square j 0
        have w1 := sq1.der.val hx
        --> w1 : |eval x (derivative (P.Z * P.Z - P.W))| ≤ ↑(2 * span j) * square j 1
        have ee : (P.Z * P.Z - P.W).eval x = P.Z.eval x ^ 2 - P.W.eval x := by simp [sq]
        have eg : ∀ x, P.Cp.eval x ^ 2 + P.Sp.eval x ^ 2 - 1 = (P.U * P.U - (C 2 * P.U - sp (cN2 j) 3 * P.W)).eval x
            + (p j + q j * x) ^ 2 * (P.Z * P.Z - P.W).eval x := fun x => by
          --> hx : |x✝| ≤ 1;  b1 : |eval x✝ P.Cp| ≤ 2;  b2 : |eval x✝ P.Sp| ≤ 2
          --> b3 : |eval x✝ (derivative P.Cp)| ≤ Kb / 4;  b4 : |eval x✝ (derivative P.Sp)| ≤ Kb / 4
          --> n1 : |p j + q j * x✝| ≤ M;  v0 : |eval x✝ (P.U * P.U - (C 2 * P.U - sp (cN2 j) 3 * P.W))| ≤ square j 0
          --> v1 : |eval x✝ (P.Z * P.Z - P.W)| ≤ square j 1
          --> w0 : |eval x✝ (derivative (P.U * P.U - (C 2 * P.U - sp (cN2 j) 3 * P.W)))| ≤ ↑(2 * span j) * square j 0
          --> w1 : |eval x✝ (derivative (P.Z * P.Z - P.W))| ≤ ↑(2 * span j) * square j 1
          --> ee : eval x✝ (P.Z * P.Z - P.W) = eval x✝ P.Z ^ 2 - eval x✝ P.W
          --> ⊢ eval x P.Cp ^ 2 + eval x P.Sp ^ 2 - 1 = eval x (P.U * P.U - (C 2 * P.U - sp (cN2 j) 3 * P.W)) + (p j + q j * x) ^ 2 * eval x (P.Z * P.Z - P.W)
          simp only [ec, es, eval_sub, eval_mul, eval_C, eN2]; /-> ⊢ (1 - eval x P.U) ^ 2 + ((p j + q j * x) * eval x P.Z) ^ 2 - 1 = eval x P.U * eval x P.U - (2 * eval x P.U - (p j + q j * x) ^ 2 * eval x P.W) + (p j + q j * x) ^ 2 * (eval x P.Z * eval x P.Z - eval x P.W) -/ ring
        generalize P.U * P.U - (C 2 * P.U - sp (cN2 j) 3 * P.W) = G0 at v0 w0 eg
        --> G0 : ℝ[X];  v0 : |eval x G0| ≤ square j 0;  w0 : |eval x (derivative G0)| ≤ ↑(2 * span j) * square j 0
        --> eg : ∀ (x : ℝ), eval x P.Cp ^ 2 + eval x P.Sp ^ 2 - 1 = eval x G0 + (p j + q j * x) ^ 2 * eval x (P.Z * P.Z - P.W)
        generalize P.Z * P.Z - P.W = G1 at v1 w1 eg ee
        --> G1 : ℝ[X];  v1 : |eval x G1| ≤ square j 1;  w1 : |eval x (derivative G1)| ≤ ↑(2 * span j) * square j 1
        --> eg : ∀ (x : ℝ), eval x P.Cp ^ 2 + eval x P.Sp ^ 2 - 1 = eval x G0 + (p j + q j * x) ^ 2 * eval x G1
        --> ee : eval x G1 = eval x P.Z ^ 2 - eval x P.W
        have D1 := (((P.Cp.hasDerivAt x).fun_pow 2).fun_add ((P.Sp.hasDerivAt x).fun_pow 2)).sub_const 1
        --> D1 : HasDerivAt (fun x => eval x P.Cp ^ 2 + eval x P.Sp ^ 2 - 1) (↑2 * eval x P.Cp ^ (2 - 1) * eval x (derivative P.Cp) + ↑2 * eval x P.Sp ^ (2 - 1) * eval x (derivative P.Sp)) x
        simp only [eg] at D1
        --> D1 : HasDerivAt (fun x => eval x G0 + (p j + q j * x) ^ 2 * eval x G1) … x
        have D2 := D1.unique ((G0.hasDerivAt x).fun_add
          (((((hasDerivAt_id' x).const_mul (q j)).const_add (p j)).fun_pow 2).fun_mul (G1.hasDerivAt x)))
        --> D2 : ↑2 * eval x P.Cp ^ (2 - 1) * eval x (derivative P.Cp) + ↑2 * eval x P.Sp ^ (2 - 1) * eval x (derivative P.Sp) = eval x (derivative G0) + (↑2 * (p j + q j * x) ^ (2 - 1) * (q j * 1) * eval x G1 + (p j + q j * x) ^ 2 * eval x (derivative G1))
        have g := aadd v0 (amul (amul n1 n1) v1)
        --> g : |eval x G0 + (p j + q j * x) * (p j + q j * x) * eval x G1| ≤ square j 0 + M * M * square j 1
        have g' := amul (abs_of_pos one_half_pos).le
          (aadd (aadd w0 (amul (amul n1 n1) w1)) (amul (amul (aadd n2 n2) n1) v1))
        --> g' : |1 / 2 * (eval x (derivative G0) + (p j + q j * x) * (p j + q j * x) * eval x (derivative G1) + (q j + q j) * (p j + q j * x) * eval x G1)| ≤ 1 / 2 * (↑(2 * span j) * square j 0 + M * M * (↑(2 * span j) * square j 1) + (M + M) * M * square j 1)
        have z0 := (abs_nonneg _).trans v0
        --> z0 : 0 ≤ square j 0
        have z1 := mul_nonneg (sq_nonneg M) ((abs_nonneg _).trans v1)
        --> z1 : 0 ≤ M ^ 2 * square j 1
        have z2 := mul_nonneg (zero_le_one.trans K1) (add_nonneg z0 z1)
        --> z2 : 0 ≤ Kb * (square j 0 + M ^ 2 * square j 1)
        have z3 := mul_nonneg (span j).cast_nonneg z2
        --> z3 : 0 ≤ ↑(span j) * (Kb * (square j 0 + M ^ 2 * square j 1))
        have z4 := mul_le_mul_of_nonneg_right K1 (add_nonneg z0 z1)
        --> z4 : 1 * (square j 0 + M ^ 2 * square j 1) ≤ Kb * (square j 0 + M ^ 2 * square j 1)
        push_cast at f0 f1 g' D2
        --> D2 : 2 * eval x P.Cp ^ 1 * eval x (derivative P.Cp) + 2 * eval x P.Sp ^ 1 * eval x (derivative P.Sp) = eval x (derivative G0) + (2 * (p j + q j * x) ^ 1 * (q j * 1) * eval x G1 + …)
        --> f0 : 4 * Kb * (2 * ↑(span j) + 3) * 1 * square j 0 ≤ eps
        --> f1 : 4 * Kb * (2 * ↑(span j) + 3) * M ^ 2 * square j 1 ≤ eps
        --> g' : … ≤ 1 / 2 * (2 * ↑(span j) * square j 0 + M * M * (2 * ↑(span j) * square j 1) + (M + M) * M * square j 1)
        exact ⟨(res x hx).1, (res x hx).2,
          aof (asub (amul b1 g') (amul b3 g)) (by linear_combination P.Cp.eval x / 2 * D2 - (derivative P.Cp).eval x * eg x)
            (by linarith only [f0, f1, z0, z2, z3, z4, mul_le_mul_of_nonneg_left z4 (span j).cast_nonneg]),
          aof (asub (amul b2 g') (amul b4 g)) (by linear_combination P.Sp.eval x / 2 * D2 - (derivative P.Sp).eval x * eg x)
            (by linarith only [f0, f1, z0, z2, z3, z4, mul_le_mul_of_nonneg_left z4 (span j).cast_nonneg]),
          aof (amul (amul n3 n1) v1) (by rw [ee]; rfl) (by linarith only [f0, f1, z0, z2, z3, z4])⟩
      e0 := by
        --> ⊢ |eval (-1) P.Cp - (nd j).c| ≤ eps ∧ |eval (-1) P.Sp - (nd j).s| ≤ eps ∧ |G.A (-1) * eval (-1) (derivative P.Cp) - G.d * (nd j).Pc| ≤ eps ∧ |G.N (-1) ^ 2 * eval (-1) (derivative P.Sp) - G.d * (nd j).Ps| ≤ eps
        rw [epc, eps', ← l0, ← l1, ← l2, ← l3]
        --> ⊢ |∑ l ∈ range L, edge j 0 0 l - (nd j).c| ≤ eps ∧ |∑ l ∈ range L, edge j 0 1 l - (nd j).s| ≤ eps ∧ |∑ l ∈ range L, edge j 0 2 l - G.d * (nd j).Pc| ≤ eps ∧ |∑ l ∈ range L, edge j 0 3 l - G.d * (nd j).Ps| ≤ eps
        exact ⟨fe' 0 (by omega) 0 (by omega), fe' 0 (by omega) 1 (by omega), fe' 0 (by omega) 2 (by omega), fe' 0 (by omega) 3 (by omega)⟩
      e1 := by
        --> ⊢ |eval 1 P.Cp - (nd (j + 1)).c| ≤ eps ∧ |eval 1 P.Sp - (nd (j + 1)).s| ≤ eps ∧ |G.A 1 * eval 1 (derivative P.Cp) - G.d * (nd (j + 1)).Pc| ≤ eps ∧ |G.N 1 ^ 2 * eval 1 (derivative P.Sp) - G.d * (nd (j + 1)).Ps| ≤ eps
        rw [epc, eps', ← u0, ← u1, ← u2, ← u3]
        --> ⊢ |∑ l ∈ range L, edge j 1 0 l - (nd (j + 1)).c| ≤ eps ∧ |∑ l ∈ range L, edge j 1 1 l - (nd (j + 1)).s| ≤ eps ∧ |∑ l ∈ range L, edge j 1 2 l - G.d * (nd (j + 1)).Pc| ≤ eps ∧ |∑ l ∈ range L, edge j 1 3 l - G.d * (nd (j + 1)).Ps| ≤ eps
        exact ⟨fe' 1 (by omega) 0 (by omega), fe' 1 (by omega) 1 (by omega), fe' 1 (by omega) 2 (by omega), fe' 1 (by omega) 3 (by omega)⟩
      hE := by
        --> ⊢ |I 1 - I (-1) - G.d * ∑ l ∈ range L, number j l + ((G.A 1 * eval 1 (derivative P.Cp) - 2 * G.d * (nd (j + 1)).Pc) * eval 1 P.Cp + (G.N 1 ^ 2 * eval 1 (derivative P.Sp) - 2 * G.d * (nd (j + 1)).Ps) * eval 1 P.Sp - (G.A (-1) * eval (-1) (derivative P.Cp) - 2 * G.d * (nd j).Pc) * eval (-1) P.Cp - (G.N (-1) ^ 2 * eval (-1) (derivative P.Sp) - 2 * G.d * (nd j).Ps) * eval (-1) P.Sp)| ≤ eps ^ 2
        have := en I dI
        --> this : |I 1 - I (-1) - dl j * ∑ l ∈ range L, number j l + ∑ l ∈ range L, (boundary j 1 0 l + boundary j 1 1 l - boundary j 0 0 l - boundary j 0 1 l)| ≤ eps ^ 2
        simp only [sum_sub_distrib, sum_add_distrib, boundary_sum, Nat.reduceAdd, l0, l1, l2, l3, u0, u1, u2, u3] at this
        --> this : |… + ((eval 1 P.PC - 2 * dl j * nodeval (j + 1) 2) * eval 1 P.Cp + (eval 1 P.PS - 2 * dl j * nodeval (j + 1) 3) * eval 1 P.Sp - (eval (-1) P.PC - 2 * dl j * nodeval (j + 0) 2) * eval (-1) P.Cp - (eval (-1) P.PS - 2 * dl j * nodeval (j + 0) 3) * eval (-1) P.Sp)| ≤ eps ^ 2
        simp only [epc, eps']
        --> ⊢ |… + ((eval 1 P.PC - 2 * G.d * (nd (j + 1)).Pc) * eval 1 P.Cp + (eval 1 P.PS - 2 * G.d * (nd (j + 1)).Ps) * eval 1 P.Sp - (eval (-1) P.PC - 2 * G.d * (nd j).Pc) * eval (-1) P.Cp - (eval (-1) P.PS - 2 * G.d * (nd j).Ps) * eval (-1) P.Sp)| ≤ eps ^ 2
        exact this }
  have e0 := eps_pos
  --> e0 : 0 < eps
  refine ⟨d0, S.lower Kl_ge (sp (cert j 0) 9).hasDerivAt (sp (cert j 1) 9).hasDerivAt (fun x hx => ?_) ?_ ?_,
    S.upper K1 Kg_ge (by positivity) (le_mul_of_one_le_left e0.le (one_le_pow₀ (by norm_num))) small g5
      (g6.imp_left fun e => (congrArg radius e).trans r0) g8 fun x hx => ?_⟩
  --> x : ℝ;  hx : x ∈ Set.Icc (-1) 1
  --> ⊢ Ric Kl G.d (G.A x) (S.lam x) (S.mu x) (S.c x) (S.s x) (S.c1 x) (S.s1 x) (S.z x) (eval x (sp (cert j 0) 9)) (eval x (sp (cert j 1) 9)) (eval x (derivative (sp (cert j 0) 9))) (G.q * eval x (sp (cert j 1) 9) + G.N x * eval x (derivative (sp (cert j 1) 9)))
  · have := (cl x (abs_le.2 hx)).2.2.2
    --> this : Ric Kl (dl j) (G.A x) (G.U x + eval x P.EL) (G.U x + G.V x + eval x P.NU) (eval x P.Cp) (eval x P.Sp) (eval x (derivative P.Cp)) (eval x (derivative P.Sp)) (eval x P.Z) (eval x (sp (cert j 0) 9)) (eval x (sp (cert j 1) 9)) (eval x (derivative (sp (cert j 0) 9))) (q j * eval x (sp (cert j 1) 9) + G.N x * eval x (derivative (sp (cert j 1) 9)))
    rwa [enu] at this
  --> ⊢ |G.d * (nd j).al| ≤ Kl ∧ |G.d * (nd (j + 1)).al| ≤ Kl ∧ eval (-1) (sp (cert j 0) 9) + 1 / Kl ≤ G.d * (nd j).al ∧ G.d * (nd (j + 1)).al + 1 / Kl ≤ eval 1 (sp (cert j 0) 9)
  · simpa only [trialat, if_true, one_mul, sp_eval, nd, G] using fj j hj 0 (by omega)
  --> ⊢ |G.d * (nd j).be| ≤ Kl ∧ |G.d * (nd (j + 1)).be| ≤ Kl ∧ G.N (-1) * eval (-1) (sp (cert j 1) 9) + 1 / Kl ≤ G.d * (nd j).be ∧ G.d * (nd (j + 1)).be + 1 / Kl ≤ G.N 1 * eval 1 (sp (cert j 1) 9)
  · simpa only [trialat, one_ne_zero, if_false, sp_eval, nd, Geo.N, G] using fj j hj 1 (by omega)
  --> x : ℝ;  hx : x ∈ Set.Icc (-1) 1
  --> ⊢ |S.c x * S.s1 x - S.s x * S.c1 x| ≤ Kb ∧ |S.z x| ≤ Kb ∧ -0.5 ≤ S.s x ∧ G.A x ≤ Kg ∧ S.lam x ≤ Kg ∧ S.mu x ≤ Kg
  · obtain ⟨⟨b1, b2, b3, b4, b5⟩, b6, b7, -⟩ := cl x (abs_le.2 hx)
    --> b1 : |eval x P.Cp| ≤ 2;  b2 : |eval x P.Sp| ≤ 2;  b3 : |eval x (derivative P.Cp)| ≤ Kb / 4
    --> b4 : |eval x (derivative P.Sp)| ≤ Kb / 4;  b5 : |eval x P.Z| ≤ Kb / 4;  b6 : -0.5 ≤ eval x P.Sp
    --> b7 : G.U x + G.V x + |eval x P.EL| + |eval x P.NU| ≤ Kg
    rw [enu] at b7
    --> b7 : G.U x + G.V x + |eval x P.EL| + |eval x P.EL + 2 * dl j ^ 2 * eval x P.W| ≤ Kg
    have V0 : 0 ≤ G.V x := by unfold Geo.V; /-> ⊢ 0 ≤ 2 * G.d ^ 2 / G.D x ^ 2 -/ positivity
    have D2 := sq_le (asub (abs_one (α := ℝ)).le (amul ((abs_of_nonneg g3).le.trans g4.le) (abs_le.2 hx)))
    --> D2 : (1 - bend j * x) ^ 2 ≤ (1 + 1 * 1) ^ 2
    refine ⟨(asub (amul b1 b4) (amul b2 b3)).trans (by linarith only []), b5.trans (by linarith only [K1]), b6, ?_, ?_, ?_⟩
    --> ⊢ G.A x ≤ Kg
    · change (p j + q j * x) ^ 2 + 2 * (1 - bend j * x) ^ 2 ≤ Kg
      linarith only [D2, g7, sq_le (hN x (abs_le.2 hx))]
    --> ⊢ S.lam x ≤ Kg
    · change G.U x + P.EL.eval x ≤ Kg
      linarith only [b7, V0, le_abs_self (P.EL.eval x), abs_nonneg (P.EL.eval x + 2 * dl j ^ 2 * P.W.eval x)]
    --> ⊢ S.mu x ≤ Kg
    · change G.U x + G.V x + (P.EL.eval x + 2 * dl j ^ 2 * P.W.eval x) ≤ Kg
      linarith only [b7, abs_nonneg (P.EL.eval x), le_abs_self (P.EL.eval x + 2 * dl j ^ 2 * P.W.eval x)]

theorem bounds (F : Facts) {A B : ℝ} (hA : A * (3 * Real.pi) ≤ ∑ l ∈ range L, total l - tolerance)
    (hB : ∑ l ∈ range L, total l + tolerance < B * (3 * Real.pi)) : Claim A ∧ ¬Claim B := by
  obtain ⟨-, -, -, ⟨r0, r1, -⟩, -, -, h0, ha, ⟨t1, t2, t3, t4, t5⟩, hT, -⟩ := id F
  --> r0 : radius 0 = 0;  r1 : 1 ≤ radius J;  h0 : nodeval 0 0 = -1 ∧ nodeval 0 1 = 0 ∧ nodeval 0 2 = 0
  --> ha : -radius J / 2 ≤ nodecert J 0 ∧ -radius J / 2 ≤ nodecert J 1
  --> t1 : |∑ l ∈ range L, (node J 0 l - if l = 0 then 1 else 0)| ≤ tail;  t2 : |nodeval J 1| ≤ tail
  --> t3 : |nodeval J 2| ≤ radius J * tail;  t4 : |nodeval J 3| ≤ radius J * tail
  --> t5 : tail + 8.0 ^ J * eps ≤ 1e-2
  --> hT : |∑ l ∈ range L, (∑ j ∈ range J, number j l + 2 * node J 2 l - total l)| + ∑ j ∈ range J, 200 * Kl ^ 3 * eps ^ 2 / dl j + ∑ j ∈ range J, 5000 * Kg * Kb ^ 4 * (8.0 ^ j * eps) ^ 2 / dl j + radius J * (40 + 16 * mass ^ 2 * radius J ^ 2) * (tail + 8.0 ^ J * eps) ^ 2 ≤ tolerance
  rw [show (8.0 : ℝ) = 8 by norm_num] at t5 hT
  --> t5 : tail + 8 ^ J * eps ≤ 1e-2
  --> hT : … + ∑ j ∈ range J, 5000 * Kg * Kb ^ 4 * (8 ^ j * eps) ^ 2 / dl j + … * (tail + 8 ^ J * eps) ^ 2 ≤ tolerance
  have e0 := eps_pos
  --> e0 : 0 < eps
  have k1 := Kl_ge
  --> k1 : 1 ≤ Kl
  have k2 := Kg_ge
  --> k2 : 1 ≤ Kg
  have H := fun j (hj : j < J) => piece F hj (by
    --> j : ℕ;  hj : j < J  ⊢ 8 ^ j * eps ≤ 1e-2
    linarith [(abs_nonneg _).trans t2, mul_le_mul_of_nonneg_right (pow_le_pow_right₀ (by norm_num : (1 : ℝ) ≤ 8) hj.le) e0.le])
  --> H : ∀ j < J, 0 < dl j ∧ LowerStep (radius j) (radius (j + 1)) (nd j) (nd (j + 1)) (∑ l ∈ range L, number j l - 200 * Kl ^ 3 * eps ^ 2 / dl j) ∧ UpperStep (radius j) (radius (j + 1)) (nd j) (nd (j + 1)) (8 ^ j * eps) (∑ l ∈ range L, number j l + 5000 * Kg * Kb ^ 4 * (8 ^ j * eps) ^ 2 / dl j)
  have pos : ∀ a b c d e f : ℝ, 1 ≤ a → 1 ≤ b → 0 < d → 0 ≤ 200 * a ^ 3 * e ^ 2 / d ∧ 0 ≤ 5000 * b * c ^ 4 * f ^ 2 / d := by
    intros; /-> a✝² : 1 ≤ a✝³;  a✝¹ : 1 ≤ b✝;  a✝ : 0 < d✝  ⊢ 0 ≤ 200 * a✝³ ^ 3 * e✝ ^ 2 / d✝ ∧ 0 ≤ 5000 * b✝ * c✝ ^ 4 * f✝ ^ 2 / d✝ -/ constructor <;> positivity
  rw [sum_sub_distrib, sum_ite_eq', if_pos (mem_range.2 L_pos)] at t1
  --> t1 : |∑ x ∈ range L, node J 0 x - 1| ≤ tail
  rw [sum_sub_distrib, sum_add_distrib, sum_comm, ← mul_sum, mass_eq] at hT
  --> hT : |∑ y ∈ range J, ∑ x ∈ range L, number y x + 2 * ∑ i ∈ range L, node J 2 i - ∑ x ∈ range L, total x| + … + … + radius J * (40 + 16 * pionMass ^ 2 * radius J ^ 2) * (tail + 8 ^ J * eps) ^ 2 ≤ tolerance
  exact assemble (r := radius) (n := nd) e0 (fun j hj => (H j hj).2.1) (fun j hj => (H j hj).2.2)
    (fun j hj => pos _ _ _ _ _ _ k1 k2 (H j hj).1) r0 r1 h0 ha t1 t2 t3 t4 t5 hT hA hB

theorem decimals (F : Facts) {A B S v e : ℝ} (h : |S * Real.pi - v| ≤ e)
    (H : 0 < S ∧ 0 ≤ A ∧ 0 ≤ B ∧ 3 * A * (v + e) ≤ S * (∑ l ∈ range L, total l - tolerance) ∧
      S * (∑ l ∈ range L, total l + tolerance) < 3 * B * (v - e)) : Claim A ∧ ¬Claim B := by
  obtain ⟨S0, A0, B0, hA, hB⟩ := H
  --> S0 : 0 < S;  A0 : 0 ≤ A;  B0 : 0 ≤ B;  hA : 3 * A * (v + e) ≤ S * (∑ l ∈ range L, total l - tolerance)
  --> hB : S * (∑ l ∈ range L, total l + tolerance) < 3 * B * (v - e)
  obtain ⟨h1, h2⟩ := abs_le.1 h
  --> h1 : -e ≤ S * Real.pi - v;  h2 : S * Real.pi - v ≤ e
  exact bounds F (le_of_mul_le_mul_left (by linarith [mul_le_mul_of_nonneg_left h2 A0]) S0)
    (lt_of_mul_lt_mul_left (by linarith [mul_le_mul_of_nonneg_left h1 B0]) S0.le)

end Sk
end

set_option exponentiation.threshold 1000000

theorem main : Facts → Claim (1.302081431092043736705556…(11702 characters)) ∧ ¬Claim (1.302081431092043736705556…(11702 characters)) := fun F =>
  Sk.decimals F (Sk.pi_near
    (Sk.arctan_near (2 ^ 38924) 5 13 386267887439507217274418…(11717 characters) (by norm_num) (by decide +kernel) (by decide +kernel))
    (Sk.arctan_near (2 ^ 38924) 239 11 818749013117033946024003…(11715 characters) (by norm_num) (by decide +kernel) (by decide +kernel)))
    (by
      simp only [show Numerics.L = 8 from rfl, Finset.sum_range_succ, Finset.sum_range_zero, Numerics.total, Numerics.unit,
        Numerics.tolerance, Nat.reduceEqDiff, if_true, if_false]
      refine ⟨?_, ?_, ?_, ?_, ?_⟩ <;> norm_num1)
```
